# Li₃BN⁺ with bosons: bounds proved in Lean

## Problem

I want rigorous lower and upper bounds on the lowest energy, in hartree, that the following system would have if its 20 electrons were spinless bosons of the same mass and charge: the cluster Li₃BN⁺. The lowest energy is the infimum of the spectrum, whether or not the particles stay together. The nuclei are fixed. The Hamiltonian is the nonrelativistic Coulomb one for point charges, with no other interaction. Energies include the repulsion of the fixed nuclei. The Lean file below gives their positions in bohr, and the masses in electron masses.

## Result

The exact value is between -192.1491 and -154.8118. The bounds differ by 19% of the size of the lower one.

## The claim in Lean 4

```lean
import Mathlib

open MeasureTheory

abbrev Space := EuclideanSpace ℝ (Fin 3)

/-- `N` quantum particles: their masses, their potential energy, and a condition on their wave function. -/
structure Particles (N : ℕ) where
  mass : Fin N → ℝ
  potential : (Fin N → Space) → ℝ
  Allowed : ((Fin N → Space) → ℝ) → Prop

def Particles.IsState {N : ℕ} (S : Particles N) (ψ : (Fin N → Space) → ℝ) : Prop :=
  ContDiff ℝ (⊤ : ℕ∞) ψ ∧ HasCompactSupport ψ ∧ S.Allowed ψ ∧ ∫ x, ψ x ^ 2 = 1

noncomputable def kinetic {N : ℕ} (mass : Fin N → ℝ) (ψ : (Fin N → Space) → ℝ)
    (x : Fin N → Space) : ℝ :=
  ∑ i, ∑ k, fderiv ℝ ψ x (Pi.single i (EuclideanSpace.single k 1)) ^ 2 / (2 * mass i)

noncomputable def Particles.energy {N : ℕ} (S : Particles N) (ψ : (Fin N → Space) → ℝ) : ℝ :=
  ∫ x, (kinetic S.mass ψ x + S.potential x * ψ x ^ 2)

noncomputable def Particles.groundEnergy {N : ℕ} (S : Particles N) : ℝ :=
  sInf (S.energy '' {ψ | S.IsState ψ})

/-- The Pauli principle for electrons, of which the first `up` have spin up and the rest spin down. -/
def Pauli {N : ℕ} (up : ℕ) (ψ : (Fin N → Space) → ℝ) : Prop :=
  ∀ i j : Fin N, i ≠ j → (i.val < up ↔ j.val < up) → ∀ x, ψ (x ∘ Equiv.swap i j) = -ψ x

/-- The Coulomb energy of electrons at `x`, among nuclei given as (charge, position). -/
noncomputable def coulomb {N : ℕ} (nuclei : List (ℝ × Space)) (x : Fin N → Space) : ℝ :=
  ∑ i, ((∑ j ∈ Finset.Iio i, 1 / ‖x i - x j‖) - (nuclei.map fun n => n.1 / ‖x i - n.2‖).sum)

/-- The Coulomb repulsion of the nuclei, with each pair counted once. -/
noncomputable def nuclearRepulsion : List (ℝ × Space) → ℝ
  | [] => 0
  | n :: rest => (rest.map fun m => n.1 * m.1 / ‖n.2 - m.2‖).sum + nuclearRepulsion rest

/-- `N` electrons, `up` of them with spin up, among fixed nuclei. -/
noncomputable def molecule (N up : ℕ) (nuclei : List (ℝ × Space)) : Particles N where
  mass _ := 1
  potential x := coulomb nuclei x + nuclearRepulsion nuclei
  Allowed := Pauli up

/-- The same particles, with a further condition on their wave function. -/
def Particles.restrict {N : ℕ} (S : Particles N) (P : ((Fin N → Space) → ℝ) → Prop) : Particles N :=
  { S with Allowed := fun ψ => S.Allowed ψ ∧ P ψ }

/-- The same particles, with `V` added to their potential energy. -/
def Particles.perturb {N : ℕ} (S : Particles N) (V : (Fin N → Space) → ℝ) : Particles N :=
  { S with potential := fun x => S.potential x + V x }

/-- The energy levels, by the min-max principle. They are counted from 0, with multiplicity. -/
noncomputable def Particles.level {N : ℕ} (S : Particles N) (k : ℕ) : ℝ :=
  sInf {E | ∃ ψ : Fin (k + 1) → (Fin N → Space) → ℝ, ∀ c : Fin (k + 1) → ℝ, ∑ a, c a ^ 2 = 1 →
    S.IsState (∑ a, c a • ψ a) ∧ S.energy (∑ a, c a • ψ a) ≤ E}

noncomputable def mean {N : ℕ} (f ψ : (Fin N → Space) → ℝ) : ℝ :=
  ∫ x, f x * ψ x ^ 2

/-- The value of `A` in the ground state, or its least value if there are several: the lower limit of
`A ψ` as the energy of `ψ` tends to the lowest. -/
noncomputable def Particles.groundValue {N : ℕ} (S : Particles N) (A : ((Fin N → Space) → ℝ) → ℝ) : ℝ :=
  sSup {a | ∃ ε > 0, ∀ ψ, S.IsState ψ → S.energy ψ ≤ S.groundEnergy + ε → a ≤ A ψ}

/-- Moving point charges, among any fixed nuclei. Particles with the same label are identical and have
the same spin projection. They are bosons if that label is in `bosons`, and otherwise fermions. -/
noncomputable def moving (N : ℕ) (mass charge : Fin N → ℝ) (label : Fin N → ℕ) (bosons : List ℕ)
    (fixed : List (ℝ × Space)) : Particles N where
  mass := mass
  potential x := (∑ i, ((∑ j ∈ Finset.Iio i, charge i * charge j / ‖x i - x j‖) +
    (fixed.map fun n => charge i * n.1 / ‖x i - n.2‖).sum)) + nuclearRepulsion fixed
  Allowed ψ := ∀ i j, i ≠ j → label i = label j →
    ∀ x, ψ (x ∘ Equiv.swap i j) = if label i ∈ bosons then ψ x else -ψ x

noncomputable def nuclei : List (ℝ × Space) :=
  [(7, !₂[-1.125, 0.001, 0]), (5, !₂[1.317, -0.019, 0]), (3, !₂[-2.577, -3.118, 0]),
   (3, !₂[-2.379, 3.213, 0]), (3, !₂[5.388, -0.065, 0])]

noncomputable def particles : Particles 20 :=
  moving 20
    (mass := ![1, 1, 1, 1, 1, 1, 1, 1, 1, 1, 1, 1, 1, 1, 1, 1, 1, 1, 1, 1])
    (charge := ![-1, -1, -1, -1, -1, -1, -1, -1, -1, -1, -1, -1, -1, -1, -1, -1, -1, -1, -1, -1])
    (label := ![0, 0, 0, 0, 0, 0, 0, 0, 0, 0, 0, 0, 0, 0, 0, 0, 0, 0, 0, 0])
    (bosons := [0]) (fixed := nuclei)

noncomputable def quantity : ℝ :=
  particles.groundEnergy

def Claim (bound : ℝ) : Prop :=
  bound ≤ quantity
```

## Numerical facts

These assertions were checked in ball arithmetic. The proof assumes them, as the proposition `Facts` about exact real numbers, with their definitions in the namespace `Numerics`. A body of `...` stands for an array in the certificate.

```python
bits = 64
def ow(a:Nat,i:Nat)->Real: ...
def ou(a:Nat,i:Nat)->Real: ...
def oc(a:Nat,i:Nat,k:Nat)->Real: ...
def orb(i:Nat)->Nat: ...
def ze(a:Nat,i:Nat)->Real: ...
def co(a:Nat,i:Nat)->Real: ...
def sk(a:Nat,i:Nat)->Real: ...
def qq(a:Nat,i:Nat)->Real: ...
def sw(l:Nat)->Real: ...
def ed(j:Nat)->Nat: ...
def zp(a:Nat,m:Nat)->Real: ...
def ga(a:Nat,m:Nat,j:Nat)->Real: ...
def ax(k:Nat,j:Nat)->Nat: ...
def grid(i:Nat,j:Nat,k:Nat)->Nat: ...
def near(a:Nat,i:Nat,j:Nat)->Nat: ...
def en()->Real: ...
def ZZ(a:Nat)->Real:
    return 7 if a==0 else 5 if a==1 else 3
def NX(a:Nat)->Nat:
    return 198875000 if a==0 else 201317000 if a==1 else 197423000 if a==2 else 197621000 if a==3 else 205388000
def NY(a:Nat)->Nat:
    return 200001000 if a==0 else 199981000 if a==1 else 196882000 if a==2 else 203213000 if a==3 else 199935000
def RR(a:Nat,k:Nat)->Real:
    return NX(a)/1000000-200 if k==0 else NY(a)/1000000-200 if k==1 else 0
def FF(s:Real,d:Real)->Real:
    return 2/sqrt(pi*s)*boys(0,d/s)
def ov(a:Nat,i:Nat,j:Nat)->Real:
    return ou(a,i)*ou(a,j)*(exp(-sum((oc(a,i,k)-oc(a,j,k))**2 for k in range(3))/(ow(a,i)+ow(a,j)))/sqrt(pi*(ow(a,i)+ow(a,j)))**3)
@table(5)
def nm(a:Nat)->Real:
    return sum(ov(a,i,j) for i in range(18) for j in range(18))
def pw(a:Nat,i:Nat,j:Nat)->Real:
    return ow(a,i)*ow(a,j)/(ow(a,i)+ow(a,j))
def pc(a:Nat,i:Nat,j:Nat,k:Nat)->Real:
    return (ow(a,j)*oc(a,i,k)+ow(a,i)*oc(a,j,k))/(ow(a,i)+ow(a,j))
def ki(a:Nat,k:Nat)->Real:
    return sum(ov(a,i,j)/nm(a)*(4/(ow(a,i)*ow(a,j)))*(pw(a,i,j)/2+(pc(a,i,j,k)-oc(a,i,k))*(pc(a,i,j,k)-oc(a,j,k))) for i in range(18) for j in range(18))
def att(a:Nat,b:Nat)->Real:
    return sum(ov(a,i,j)/nm(a)*FF(pw(a,i,j),sum((pc(a,i,j,k)-RR(b,k))**2 for k in range(3))) for i in range(18) for j in range(18))
@table(5,5)
def rep(a:Nat,b:Nat)->Real:
    return sum(ov(a,i,j)/nm(a)*sum(ov(b,u,v)/nm(b)*FF(pw(a,i,j)+pw(b,u,v),sum((pc(a,i,j,k)-pc(b,u,v,k))**2 for k in range(3))) for u in range(18) for v in range(18)) for i in range(18) for j in range(18))
nr=sum(ZZ(a)*ZZ(a+b+1)/sqrt(sum((RR(a,k)-RR(a+b+1,k))**2 for k in range(3))) for a in range(5) for b in range(4-a))
upper=sum(ki(orb(i),k)/2 for i in range(20) for k in range(3))+(sum(sum(rep(orb(i),orb(j)) if j<i else 0 for j in range(20))-sum(ZZ(a)*att(orb(i),a) for a in range(5)) for i in range(20))+nr)
dd=sum(qq(a,i)*qq(b,j)*FF(sk(a,i)+sk(b,j),sum((RR(a,k)-RR(b,k))**2 for k in range(3))) for a in range(5) for i in range(10) for b in range(5) for j in range(10))
def rad(j:Nat)->Real:
    return ed(j)/1000000
def PP(a:Nat,n:Nat,r:Real)->Real:
    return sum(co(a,i)*ze(a,i)**n*exp(-ze(a,i)*r) for i in range(16))
def cut(j:Nat,t:Nat)->Real:
    return rad(j)+(rad(j+1)-rad(j))*t/64
def cell(a:Nat,z:Real,g:Real,u:Real,v:Real)->Real:
    p=PP(a,0,u)+0.00000000000001
    return z*p+v*PP(a,2,u)/2+max(g*(u*(PP(a,0,v)+0.00000000000001)),g*(v*p))-PP(a,1,v)
@table(5,2,8001,128)
def gm(a:Nat,m:Nat,i:Nat,n:Nat)->Real:
    return ga(a,m,i) if n==0 else min(gm(a,m,i,n-1),ga(a,m,min(i+n,8000)))
@table(5,8001)
def ph(a:Nat,i:Nat)->Real:
    return PP(a,0,rad(i))+0.00000000000001
@table(5,8001)
def pl(a:Nat,j:Nat)->Real:
    return ph(a,j+1) if j<8000 else 0.00000000000001
def UU(a:Nat,l:Nat,d:Real)->Real:
    return sum(qq(a,i)*FF(sw(l)+sk(a,i),d) for i in range(10))
@table(96,5,8001)
def ul(l:Nat,a:Nat,j:Nat)->Real:
    return sum(0 if qq(a,i)==0 else qq(a,i)*FF(sw(l)+sk(a,i),rad(j+1)**2) for i in range(10)) if j<8000 else 0
@table(96)
def se(l:Nat)->Real:
    return FF(sw(l)+sw(l),0)/2+en()
@table(5,8001)
def zz(a:Nat,i:Nat)->Real:
    return 0 if i<40 else ZZ(a)/rad(i)
def find(d:Nat,n:Nat,i:Nat,h:Nat)->Nat:
    return i if n==0 else find(d,n-1,i+h if i+h<=8000 and ed(i+h)*ed(i+h)<=d else i,h//2)
def dl(x:Nat,h:Nat,c:Nat)->Nat:
    return max(x-c,c-(x+h))**2
def dh(x:Nat,h:Nat,c:Nat)->Nat:
    return max(x+h-c,c-x)**2
def leaf(x:Nat,y:Nat,z:Nat,h:Nat)->Nat:
    @table(5)
    def I(a:Nat)->Nat:
        return find(dl(x,h,NX(a))+dl(y,h,NY(a))+dl(z,h,0),13,0,4096)
    @table(5)
    def J(a:Nat)->Nat:
        return find(dh(x,h,NX(a))+dh(y,h,NY(a))+dh(z,h,0),13,0,4096)
    l=near(0,I(0)//2,(I(1)-2000)//16) if J(0)<3100 else near(1,I(1)//2,(I(0)-2000)//16) if J(1)<3100 else near(2,I(2)//2,(I(0)-2000)//16) if J(2)<3100 else near(3,I(3)//2,(I(0)-2000)//16) if J(3)<3100 else near(4,I(4)//2,(I(0)-2000)//16) if J(4)<3100 else grid(ax(0,(x+h//2)//10000),ax(1,(y+h//2)//10000),ax(2,(z+h//2)//10000))
    def term(a:Nat,t:Real)->Real:
        w=gm(a,1 if I(a)<40 else 0,I(a),J(a)-I(a))+zz(a,I(a))+t
        return min(w*pl(a,J(a)),w*ph(a,I(a)))
    def tot(t:Real)->Real:
        return sum(term(a,t) for a in range(5))
    return 0 if l<96 and sum(0 if J(a)-I(a)<128 and I(a)<=J(a) and J(a)<=8000 and ed(I(a))**2<=dl(x,h,NX(a))+dl(y,h,NY(a))+dl(z,h,0) and (J(a)==8000 or dh(x,h,NX(a))+dh(y,h,NY(a))+dh(z,h,0)<ed(J(a)+1)**2) and (40<=I(a) or ZZ(a)*(sum(ph(b,I(b)) for b in range(5))-ph(a,I(a)))<=zp(a,1)*pl(a,J(a))) else 1 for a in range(5))==0 and 0<=tot(sum(ul(l,a,J(a))-zz(a,I(a)) for a in range(5))-se(l)) else 1
def tree(n:Nat,x:Nat,y:Nat,z:Nat)->Nat:
    return 1+orb(99+x) if n==0 else 0 if leaf(x,y,z,2**n)==0 else sum(tree(n-1,x+i*2**(n-1),y+j*2**(n-1),z+k*2**(n-1)) for i in range(2) for j in range(2) for k in range(2))
assert all(0<ow(a,i) and 0<ou(a,i) for a in range(5) for i in range(18))
assert all(orb(i)<5 for i in range(20))
assert all(0<nm(a) for a in range(5))
assert all(0<=co(a,i) and 0<=ze(a,i) for a in range(5) for i in range(16))
assert all(0<=qq(a,i) and 0<sk(a,i) for a in range(5) for i in range(10))
assert all(0<sw(l) for l in range(96))
assert all(j==0 or 0<ed(j) for j in range(8001))
assert all(zp(a,0)==0 and 0<=zp(a,m) and ga(a,m,8000)+(ZZ(a)+zp(a,m))/rad(8000)+PP(a,2,rad(8000))*100000000000000<=0 for a in range(5) for m in range(2))
assert all(cell(a,ZZ(a)+zp(a,m),ga(a,m,j),cut(j,t),cut(j,t+1))<=0 for j in range(8000) for a in range(5) for m in range(2) for t in range(64))
assert all(0<=ga(a,0,8000)+zz(a,8000)+(sum(ul(95,b,8000)-zz(b,8000) for b in range(5))-se(95)) for a in range(5))
assert show(upper)< -154.8118 and -192.1491<=show(20*en()-dd/2+nr) and rad(8000)<=150
assert all(tree(21,(32*u+i%32)*2097152,(32*v+i//32)*2097152,w*2097152)==0 for i in range(1024) for u in range(6) for v in range(6) for w in range(96))
```

The certificate's arrays, by value or by size: ow: 5 × 18; oc: 5 × 18 × 3; ou: 5 × 18; orb = [0, 0, 0, 0, 0, 0, 0, 0, 1, 1, 1, 1, 1, 2, 2, 3, 3, 4, 4, 4]; ze: 5 × 16; co: 5 × 16; sk: 5 × 10; qq: 5 × 10; sw: 96; ed: 8001; zp: 5 × 2; ga: 5 × 2 × 8001; ax: 3 × 42000; grid: 540 × 414 × 110; en = -3.0881018349347644; near: 5 × 1550 × 225.

The calls to `show` printed:

```text
[-154.8118989922738106823630 +/- 1.69e-14]
[-192.1490926339880784545766 +/- 1.85e-14]
```

## Proof

Comments that start with `-->` or `/->` are Lean's own output: what is new in the first goal and its hypotheses before the next tactic, apart from very long entries. In them, … is a subterm that hasn't changed since that goal or hypothesis was last shown.

```lean
noncomputable section
open Real Numerics Filter Topology
def HI {α} [MeasureSpace α] (f:α→ℝ) (v:ℝ) := Integrable f ∧ ∫ x,f x=v
section
variable {α ι:Type} [MeasureSpace α] {f g:α→ℝ} {u v:ℝ}
lemma HI.c (h:HI f u) (a:∀x,f x=g x) (b:u=v):HI g v := by rwa [←funext a,←b]
lemma HI.add (h:HI f u) (k:HI g v):HI (fun x=>f x+g x) (u+v) := ⟨h.1.add k.1,by rw [integral_add h.1 k.1,h.2,k.2]⟩
lemma HI.sub (h:HI f u) (k:HI g v):HI (fun x=>f x-g x) (u-v) := ⟨h.1.sub k.1,by rw [integral_sub h.1 k.1,h.2,k.2]⟩
lemma HI.mul (h:HI f u) (c:ℝ):HI (fun x=>c*f x) (c*u) := ⟨h.1.const_mul c,by rw [integral_const_mul,h.2]⟩
lemma HI.sum {f:ι→α→ℝ} {u:ι→ℝ} (s:Finset ι) (h:∀i∈s,HI (f i) (u i)):HI (fun x=>∑i∈s,f i x) (∑i∈s,u i) := …  -- left out, as it's much like another proof
lemma HI.su [Fintype ι] {f:ι→α→ℝ} {u:ι→ℝ} (h:∀i,HI (f i) (u i)):HI (fun x=>∑i,f i x) (∑i,u i) := HI.sum _ fun i _=>h i
lemma HI.pr [Fintype ι] [SigmaFinite (volume:Measure α)] {f:ι→α→ℝ} {u:ι→ℝ} (h:∀i,HI (f i) (u i)):HI (fun x:ι→α=>∏i,f i (x i)) (∏i,u i) := …  -- left out, as it's much like another proof
lemma ton [SFinite (volume:Measure α)] [MeasurableSpace ι] {m:Measure ι} [SFinite m] {f:ι→α→ℝ} {g:ι→ℝ} (M:Measurable (Function.uncurry f)) (p:∀u x,0≤f u x) (h:∀ᵐ u ∂m,HI (f u) (g u)) (i:Integrable g m):HI (fun x=>∫u,f u x ∂m) (∫u,g u ∂m) := by
 have I:Integrable (Function.uncurry f) (m.prod volume) := (integrable_prod_iff M.aestronglyMeasurable).2 ⟨h.mono fun _ k=>k.1,i.congr (h.mono fun u k=>by simp [abs_of_nonneg (p _ _),k.2])⟩
 exact ⟨I.integral_prod_right,by rw [←integral_integral_swap I];/-> ⊢ ∫ (x : ι), ∫ (y : α), f x y ∂m = ∫ (u : ι), g u ∂m -/ exact integral_congr_ae (h.mono fun _ k=>k.2)⟩
end
lemma HI.sp {f:Fin 3→ℝ→ℝ} {u:Fin 3→ℝ} (h:∀i,HI (f i) (u i)):HI (fun x:Space=>∏i,f i (x i)) (∏i,u i) := by
 have m:=PiLp.volume_preserving_ofLp (Fin 3)
 exact ⟨m.integrable_comp_of_integrable (HI.pr h).1,(m.integral_comp (MeasurableEquiv.toLp 2 _).symm.measurableEmbedding _).trans (HI.pr h).2⟩
def g1 (s a x:ℝ):=exp (-(x-a)^2/s)/√(π*s)
def G (s:ℝ) (a x:Space):=exp (-‖x-a‖^2/s)/√(π*s)^3
lemma ns (x y:Space):‖x-y‖^2=∑k,(x k-y k)^2 := by simp [EuclideanSpace.norm_sq_eq]
lemma Gp (s a x):G s a x=∏k,g1 s (a k) (x k) := by
 simp only [G,g1,ns,Fin.sum_univ_three,Fin.prod_univ_three,neg_add,add_div,exp_add];/-> ⊢ rexp (-(x.ofLp 0 - a.ofLp 0) ^ 2 / s) * rexp (-(x.ofLp 1 - a.ofLp 1) ^ 2 / s) * rexp (-(x.ofLp 2 - a.ofLp 2) ^ 2 / s) / √(π * s) ^ 3 = rexp (-(x.ofLp 0 - a.ofLp 0) ^ 2 / s) / √(π * s) * (rexp (-(x.ofLp 1 - a.ofLp 1) ^ 2 / s) / √(π * s)) * (rexp (-(x.ofLp 2 - a.ofLp 2) ^ 2 / s) / √(π * s)) -/ ring
lemma G0 (s a x):0≤G s a x := by unfold G;positivity
lemma Gs (s a x):G s a x=G s x a := by simp [G,norm_sub_rev]
section
variable {s t:ℝ}
open ProbabilityTheory in
lemma gmom (h:0<s) (a b c:ℝ):HI (g1 s a) 1 ∧ HI (fun x=>g1 s a x*((x-b)*(x-c))) (s/2+(a-b)*(a-c)) := by
 obtain ⟨v,hv⟩:∃v:NNReal,(v:ℝ)=s/2:=⟨⟨s/2,by positivity⟩,rfl⟩
 have n:v≠0:=by rintro rfl;simp at hv;/-> hv : 0 = s / 2  ⊢ False -/ linarith
 have e(x):gaussianPDFReal a v x=g1 s a x:=by
  rw [gaussianPDFReal,hv,g1,show 2*π*(s/2)=π*s by ring,show 2*(s/2)=s by ring];/-> ⊢ (√(π * s))⁻¹ * rexp (-(x - a) ^ 2 / s) = rexp (-(x - a) ^ 2 / s) / √(π * s) -/ ring
 have k(f:ℝ→ℝ) (i:Integrable f (gaussianReal a v)):HI (fun x=>g1 s a x*f x) (∫x,f x ∂gaussianReal a v):=by
  refine ⟨?_,by simp [integral_gaussianReal_eq_integral_smul n,e]⟩
  --> ⊢ Integrable (fun x => g1 s a x * f x) ℙ
  rw [gaussianReal_of_var_ne_zero _ n,integrable_withDensity_iff_integrable_smul' (measurable_gaussianPDF _ _) (by simp [gaussianPDF])] at i
  --> i : Integrable (fun x => (gaussianPDF a v x).toReal • f x) ℙ
  simpa [e] using i
 have m:MemLp (fun x:ℝ=>x) 2 (gaussianReal a v):=memLp_id_gaussianReal 2
 have A:=k (fun _=>1) (by simp)
 --> A : HI (fun x => g1 s a x * 1) (∫ (x : ℝ), 1 ∂gaussianReal a v)
 have B:=k _ (m.integrable (by simp))
 --> B : HI (fun x => g1 s a x * x) (∫ (x : ℝ), x ∂gaussianReal a v)
 have C:=k (fun x=>(x-a)^2) (m.sub (memLp_const a)).integrable_sq
 --> C : HI (fun x => g1 s a x * (x - a) ^ 2) (∫ (x : ℝ), (x - a) ^ 2 ∂gaussianReal a v)
 have V:=variance_fun_id_gaussianReal (μ:=a) (v:=v)
 --> V : Var[fun x => x; gaussianReal a v] = ↑v
 rw [variance_eq_integral (by fun_prop),integral_id_gaussianReal] at V
 --> V : ∫ (ω : ℝ), (ω - a) ^ 2 ∂gaussianReal a v = ↑v
 exact ⟨A.c (by simp) (by simp),((C.add (B.mul (2*a-b-c))).add (A.mul (b*c-a^2))).c (fun x=>by ring) (by simp [V,hv];/-> ⊢ s / 2 + (2 * a - b - c) * a + (b * c - a ^ 2) = s / 2 + (a - b) * (a - c) -/ ring)⟩
lemma G1 (h:0<s) (a):HI (G s a) 1 := (HI.sp fun k=>(gmom h (a k) 0 0).1).c (fun x=>(Gp ..).symm) (by simp)
lemma G2 (h:0<s) (a:Space) (k) (b c:ℝ):HI (fun x=>G s a x*((x k-b)*(x k-c))) (s/2+(a k-b)*(a k-c)) := by
 have H(i):HI (fun x=>g1 s (a i) x*(if i=k then (x-b)*(x-c) else 1)) (if i=k then s/2+(a i-b)*(a i-c) else 1):=by
  split_ifs
  --> h✝ : i = k
  --> ⊢ HI (fun x => g1 s (a.ofLp i) x * ((x - b) * (x - c))) (s / 2 + (a.ofLp i - b) * (a.ofLp i - c))
  exact (gmom h _ b c).2
  --> h✝ : ¬i = k  ⊢ HI (fun x => g1 s (a.ofLp i) x * 1) 1
  simpa using (gmom h (a i) b c).1
 exact (HI.sp H).c (fun x=>by rw [Finset.prod_mul_distrib,Gp];simp) (by simp)
def mid (s t:ℝ) (a b:Space):Space:=WithLp.toLp 2 fun k=>(t*a k+s*b k)/(s+t)
lemma GG (h:0<s) (k:0<t) (a b x):G s a x*G t b x=G (s+t) b a*G (s*t/(s+t)) (mid s t a b) x := by
 simp only [Gp,←Finset.prod_mul_distrib,g1,div_mul_div_comm,←exp_add,mid]
 --> ⊢ ∏ x_1, rexp (-(x.ofLp x_1 - a.ofLp x_1) ^ 2 / s + -(x.ofLp x_1 - b.ofLp x_1) ^ 2 / t) / (√(π * s) * √(π * t)) = ∏ x_1, rexp (-(a.ofLp x_1 - b.ofLp x_1) ^ 2 / (s + t) + -(x.ofLp x_1 - (t * a.ofLp x_1 + s * b.ofLp x_1) / (s + t)) ^ 2 / (s * t / (s + t))) / (√(π * (s + t)) * √(π * (s * t / (s + t))))
 refine Finset.prod_congr rfl fun i _=>?_
 --> i : Fin 3;  x✝ : i ∈ Finset.univ
 --> ⊢ rexp (-(x.ofLp i - a.ofLp i) ^ 2 / s + -(x.ofLp i - b.ofLp i) ^ 2 / t) / (√(π * s) * √(π * t)) = rexp (-(a.ofLp i - b.ofLp i) ^ 2 / (s + t) + -(x.ofLp i - (t * a.ofLp i + s * b.ofLp i) / (s + t)) ^ 2 / (s * t / (s + t))) / …
 rw [←sqrt_mul (by positivity),←sqrt_mul (by positivity)]
 --> ⊢ … / √(π * s * (π * t)) = … / √(π * (s + t) * (π * (s * t / (s + t))))
 congr 2 <;> field_simp
 --> ⊢ (-((x.ofLp i - a.ofLp i) ^ 2 * t) + -(s * (x.ofLp i - b.ofLp i) ^ 2)) * (s + t) = -(s * t * (a.ofLp i - b.ofLp i) ^ 2) + -(x.ofLp i * (s + t) - (a.ofLp i * t + s * b.ofLp i)) ^ 2
 ring
lemma Gc (h:0<s) (k:0<t) (a b):HI (fun x=>G s a x*G t b x) (G (s+t) b a) :=
 ((G1 (by positivity) _).mul _).c (fun x=>(GG h k a b x).symm) (mul_one _)
def K (s:ℝ) (a b:Space):=∫u in Set.Ioi (0:ℝ),π*G (s+u) b a
lemma subs (S:Set ℝ) (m:MeasurableSet S) (h:0≤ s) (e:∀t,t∈S↔0<t∧s*t^2<1) (a b):K s a b=2/√π*∫t in S,exp (-‖a-b‖^2*t^2) := by
 have im:(fun t:ℝ=>(t^2)⁻¹-s)''S=Set.Ioi 0:=by
  ext u;constructor
  --> u : ℝ  ⊢ u ∈ (fun t => (t ^ 2)⁻¹ - s) '' S → u ∈ Set.Ioi 0
  · rintro ⟨t,k,rfl⟩
    --> t : ℝ;  k : t ∈ S  ⊢ (fun t => (t ^ 2)⁻¹ - s) t ∈ Set.Ioi 0
    obtain ⟨p,q⟩:=(e t).1 k
    --> p : 0 < t;  q : s * t ^ 2 < 1
    simp only [Set.mem_Ioi,sub_pos];/-> ⊢ s < (t ^ 2)⁻¹ -/ rwa [←one_div,lt_div_iff₀ (by positivity)]
  --> u : ℝ  ⊢ u ∈ Set.Ioi 0 → u ∈ (fun t => (t ^ 2)⁻¹ - s) '' S
  · intro (p:0<u)
    --> p : 0 < u
    have q:0<s+u:=by positivity
    refine ⟨(√(s+u))⁻¹,(e _).2 ⟨by positivity,?_⟩,by simp [sq_sqrt q.le]⟩
    --> ⊢ s * (√(s + u))⁻¹ ^ 2 < 1
    rw [inv_pow,sq_sqrt q.le,mul_inv_lt_iff₀ q];/-> ⊢ s < 1 * (s + u) -/ linarith
 rw [K,←im,integral_image_eq_integral_abs_deriv_smul m (f':=fun t=> -(2/t^3)),←integral_const_mul]
 --> ⊢ ∫ (x : ℝ) in S, |(-(2 / x ^ 3))| • (π * G (s + ((x ^ 2)⁻¹ - s)) b a) = ∫ (a_1 : ℝ) in S, 2 / √π * rexp (-‖a - b‖ ^ 2 * a_1 ^ 2)
 · refine setIntegral_congr_fun m fun t k=>?_
   --> t : ℝ;  k : t ∈ S
   --> ⊢ |(-(2 / t ^ 3))| • (π * G (s + ((t ^ 2)⁻¹ - s)) b a) = 2 / √π * rexp (-‖a - b‖ ^ 2 * t ^ 2)
   have p:=((e t).1 k).1
   --> p : 0 < t
   simp only [G,add_sub_cancel,abs_neg,smul_eq_mul,div_inv_eq_mul,sqrt_mul pi_pos.le,sqrt_inv,sqrt_sq p.le]
   --> ⊢ |2 / t ^ 3| * (π * (rexp (-‖a - b‖ ^ 2 * t ^ 2) / (√π * t⁻¹) ^ 3)) = 2 / √π * rexp (-‖a - b‖ ^ 2 * t ^ 2)
   rw [abs_of_pos (by positivity)];field_simp;/-> ⊢ π = √π ^ 2 -/ simp [sq_sqrt pi_pos.le]
 --> ⊢ ∀ x ∈ S, HasDerivWithinAt (fun t => (t ^ 2)⁻¹ - s) (-(2 / x ^ 3)) S x
 · intro t k
   --> t : ℝ;  k : t ∈ S  ⊢ HasDerivWithinAt (fun t => (t ^ 2)⁻¹ - s) (-(2 / t ^ 3)) S t
   have p:=((e t).1 k).1
   --> p : 0 < t
   exact ((((hasDerivAt_pow 2 t).inv (by positivity)).sub_const s).congr_deriv (by norm_num;field_simp)).hasDerivWithinAt
 --> ⊢ Set.InjOn (fun t => (t ^ 2)⁻¹ - s) S
 · intro x p y q r
   --> x : ℝ;  p : x ∈ S;  y : ℝ;  q : y ∈ S;  r : (fun t => (t ^ 2)⁻¹ - s) x = (fun t => (t ^ 2)⁻¹ - s) y
   --> ⊢ x = y
   exact (sq_eq_sq₀ ((e x).1 p).1.le ((e y).1 q).1.le).1 (by simpa using r)
lemma K0 (a b):K 0 a b=1/‖a-b‖ := by
 rw [subs (Set.Ioi 0) measurableSet_Ioi le_rfl (by simp),integral_gaussian_Ioi,sqrt_div pi_pos.le,sqrt_sq (norm_nonneg _)];/-> ⊢ 2 / √π * (√π / ‖a - b‖ / 2) = 1 / ‖a - b‖ -/ field_simp
lemma KF (h:0<s) (a b):K s a b=FF s (‖a-b‖^2) := by
 have p:=sqrt_pos.2 h
 --> p : 0 < √s
 rw [subs (Set.Ioo 0 (1/√s)) measurableSet_Ioo h.le (fun t=>and_congr_right fun k=>by
  --> t : ℝ;  k : 0 < t  ⊢ t < 1 / √s ↔ s * t ^ 2 < 1
  rw [lt_div_iff₀ p,←sq_lt_one_iff₀ (by positivity),mul_pow,sq_sqrt h.le,mul_comm]),←integral_Ioc_eq_integral_Ioo,←intervalIntegral.integral_of_le (by positivity)]
 --> ⊢ 2 / √π * ∫ (x : ℝ) in 0..1 / √s, rexp (-‖a - b‖ ^ 2 * x ^ 2) = FF s (‖a - b‖ ^ 2)
 have e:boys 0 (‖a-b‖^2/s)=∫t in (0:ℝ)..1,exp (-‖a-b‖^2*(t/√s)^2):=by
  unfold boys;congr 1;ext t;rw [div_pow,sq_sqrt h.le];/-> t : ℝ  ⊢ t ^ (2 * 0) * rexp (-(‖a - b‖ ^ 2 / s) * t ^ 2) = rexp (-‖a - b‖ ^ 2 * (t ^ 2 / s)) -/ ring_nf
 rw [FF,e,intervalIntegral.integral_comp_div (fun t=>exp (-‖a-b‖^2*t^2)) p.ne',sqrt_mul pi_pos.le,zero_div,smul_eq_mul];/-> ⊢ … = 2 / (√π * √s) * (√s * ∫ (x : ℝ) in 0..1 / √s, rexp (-‖a - b‖ ^ 2 * x ^ 2)) -/ field_simp
lemma Fpos (h:0<s) (d):0<FF s d := by
 unfold FF boys
 refine mul_pos (by positivity) (intervalIntegral.intervalIntegral_pos_of_pos (Continuous.intervalIntegrable (by fun_prop) _ _) (by simp [exp_pos]) one_pos)
lemma Fmono (h:0<s) {d e:ℝ} (k:d≤e):FF s e≤FF s d := by
 unfold FF boys
 refine mul_le_mul_of_nonneg_left (intervalIntegral.integral_mono zero_le_one (Continuous.intervalIntegrable (by fun_prop) _ _) (Continuous.intervalIntegrable (by fun_prop) _ _) fun x=>?_) (by positivity)
 simp;gcongr
lemma Ki (h:0<s) (a b):IntegrableOn (fun u=>π*G (s+u) b a) (Set.Ioi 0) := Integrable.of_integral_ne_zero (by change K s a b≠0;rw [KF h];/-> ⊢ FF s (‖a - b‖ ^ 2) ≠ 0 -/ exact (Fpos h _).ne')
lemma Ks (s a b):K s a b=K s b a := by simp only [K,Gs]
lemma GK (h:0<s) (k:0≤t) (a b):HI (fun x=>G s a x*K t x b) (K (s+t) a b) := by
 refine (ton (f:=fun u x=>G s a x*(π*G (t+u) b x)) (by unfold G Function.uncurry;fun_prop) (by intros;unfold G;positivity) ?_ (Ki (s:=s+t) (by positivity) a b)).c (fun x=>integral_const_mul _ _) rfl
 --> ⊢ ∀ᵐ (u : ℝ) ∂volume.restrict (Set.Ioi 0), HI (fun x => G s a x * (π * G (t + u) b x)) (π * G (s + t + u) b a)
 filter_upwards [ae_restrict_mem measurableSet_Ioi] with u (p:0<u)
 --> u : ℝ;  p : 0 < u
 exact ((Gc h (t:=t+u) (by positivity) a b).mul π).c (fun x=>by ring) (by rw [add_assoc])
lemma Kle (h:0≤ s) {a b} (n:a≠b):K s a b≤1/‖a-b‖ := by
 rw [←K0,subs (Set.Ioi 0) measurableSet_Ioi le_rfl (by simp),subs {t|0<t∧s*t^2<1} (by measurability) h (by simp)]
 --> ⊢ 2 / √π * ∫ (t : ℝ) in {t | 0 < t ∧ s * t ^ 2 < 1}, rexp (-‖a - b‖ ^ 2 * t ^ 2) ≤ 2 / √π * ∫ (t : ℝ) in Set.Ioi 0, rexp (-‖a - b‖ ^ 2 * t ^ 2)
 exact mul_le_mul_of_nonneg_left (setIntegral_mono_set (integrable_exp_neg_mul_sq (pow_pos (norm_pos_iff.2 (sub_ne_zero.2 n)) 2)).integrableOn (ae_of_all _ fun _=>(exp_pos _).le) (ae_of_all _ fun _ h=>h.1)) (by positivity)
end
lemma Kpsd {ι:Type} [Fintype ι] (s c:ι→ℝ) (a:ι→Space) (h:∀i,0<s i):0≤∑i,∑j,c i*c j*K (s i+s j) (a i) (a j) := by
 rw [←Fintype.sum_prod_type']
 --> ⊢ 0 ≤ ∑ x, c x.1 * c x.2 * K (s x.1 + s x.2) (a x.1) (a x.2)
 simp only [K,←integral_const_mul]
 --> ⊢ 0 ≤ ∑ x, ∫ (a_1 : ℝ) in Set.Ioi 0, c x.1 * c x.2 * (π * G (s x.1 + s x.2 + a_1) (a x.2) (a x.1))
 rw [←integral_finset_sum _ fun (p:ι×ι) _=>(Ki (add_pos (h p.1) (h p.2)) _ _).const_mul _]
 --> ⊢ 0 ≤ ∫ (a_1 : ℝ) in Set.Ioi 0, ∑ i, c i.1 * c i.2 * (π * G (s i.1 + s i.2 + a_1) (a i.2) (a i.1))
 refine setIntegral_nonneg measurableSet_Ioi fun u (p:0<u)=>?_
 --> u : ℝ;  p : 0 < u  ⊢ 0 ≤ ∑ i, c i.1 * c i.2 * (π * G (s i.1 + s i.2 + u) (a i.2) (a i.1))
 have q(i):0<s i+u/2:=by linarith [h i]
 have H:HI (fun x=>π*(∑i,c i*G (s i+u/2) (a i) x)^2) (∑i,∑j,c i*c j*(π*G (s i+s j+u) (a j) (a i))):=by
  refine (HI.su fun i=>HI.su fun j=>((Gc (q i) (q j) (a i) (a j)).mul π).mul (c i*c j)).c (fun x=>?_) ?_
  --> x : Space
  --> ⊢ ∑ i, ∑ i_1, c i * c i_1 * (π * (G (s i + u / 2) (a i) x * G (s i_1 + u / 2) (a i_1) x)) = …
  · rw [sq,Finset.sum_mul_sum];simp only [Finset.mul_sum];congr! 2;/-> x✝¹ : ι;  a✝¹ : x✝¹ ∈ Finset.univ;  x✝ : ι;  a✝ : x✝ ∈ Finset.univ  ⊢ c x✝¹ * c x✝ * (π * (G (s x✝¹ + u / 2) (a x✝¹) x * G (s x✝ + u / 2) (a x✝) x)) = π * (c x✝¹ * G (s x✝¹ + u / 2) (a x✝¹) x * (c x✝ * G (s x✝ + u / 2) (a x✝) x)) -/ ring
  --> ⊢ ∑ i, ∑ i_1, c i * c i_1 * (π * G (s i + u / 2 + (s i_1 + u / 2)) (a i_1) (a i)) = ∑ i, …
  · congr! 5;/-> x✝¹ : ι;  a✝¹ : x✝¹ ∈ Finset.univ;  x✝ : ι;  a✝ : x✝ ∈ Finset.univ  ⊢ s x✝¹ + u / 2 + (s x✝ + u / 2) = s x✝¹ + s x✝ + u -/ ring
 rw [Fintype.sum_prod_type,←H.2];/-> ⊢ 0 ≤ ∫ (x : Space), (fun x => π * (∑ i, c i * G (s i + u / 2) (a i) x) ^ 2) x -/ exact integral_nonneg fun x=>by positivity
abbrev X:=Fin 20→Space
def R (a:Fin 5):Space:=WithLp.toLp 2 fun k=>RR a k
def V (x:X):ℝ:=∑i,((∑j,if j< i then 1/‖x i-x j‖ else 0)-∑a:Fin 5,ZZ a*(1/‖x i-R a‖))+nr
def ee (i:Fin 20) (k:Fin 3):X:=Pi.single i (EuclideanSpace.single k 1)
def T (f:X→ℝ) (x:X):=∑i,∑k,fderiv ℝ f x (ee i k)^2/2
lemma nuc:nuclei=[(ZZ 0,R 0),(ZZ 1,R 1),(ZZ 2,R 2),(ZZ 3,R 3),(ZZ 4,R 4)] := by
 simp [nuclei,ZZ,R,funext_iff,Fin.forall_fin_succ,RR,NX,NY];/-> ⊢ (-1.125 = 198875000 / 1000000 - 200 ∧ 1e-3 = 200001000 / 1000000 - 200) ∧ (1.317 = 201317000 / 1000000 - 200 ∧ -19e-3 = 199981000 / 1000000 - 200) ∧ (-2.577 = 197423000 / 1000000 - 200 ∧ -3.118 = 196882000 / 1000000 - 200) ∧ (-2.379 = 197621000 / 1000000 - 200 ∧ 3.213 = 203213000 / 1000000 - 200) ∧ 5.388 = 205388000 / 1000000 - 200 ∧ -65e-3 = 199935000 / 1000000 - 200 -/ norm_num
lemma ener (f):particles.energy f=∫x,T f x+V x*f x^2 := by
 have c(a:ℝ):![a,a,a,a,a,a,a,a,a,a,a,a,a,a,a,a,a,a,a,a]=fun _=>a:=by ext i;/-> i : Fin (Nat.succ 0).succ.succ.succ.succ.succ.succ.succ.succ.succ.succ.succ.succ.succ.succ.succ.succ.succ.succ.succ  ⊢ ![a, a, a, a, a, a, a, a, a, a, a, a, a, a, a, a, a, a, a, a] i = a -/ fin_cases i <;> rfl
 --> c : ∀ (a : ℝ), ![a, a, a, a, a, a, a, a, a, a, a, a, a, a, a, a, a, a, a, a] = fun x => a
 have n:nuclearRepulsion nuclei=nr:=by
  simp [nuc,nuclearRepulsion,nr,Finset.sum_range_succ,EuclideanSpace.norm_eq,Fin.sum_univ_three,R];ring
 simp only [Particles.energy,particles,moving,c,n,kinetic,T,V,mul_one]
 --> ⊢ ∫ (x : Fin 20 → Space), ∑ x_1, ∑ x_2, (fderiv ℝ f x) (Pi.single x_1 (EuclideanSpace.single x_2 1)) ^ 2 / 2 + (∑ x_1, (∑ x_2 < x_1, -1 * -1 / ‖x x_1 - x x_2‖ + (List.map (fun n => -1 * n.1 / ‖x x_1 - n.2‖) nuclei).sum) + nr) * f x ^ 2 = ∫ (x : X), ∑ i, ∑ k, (fderiv ℝ f x) (ee i k) ^ 2 / 2 + (∑ i, ((∑ j, if j < i then 1 / ‖x i - x j‖ else 0) - ∑ a, ZZ ↑a * (1 / ‖x i - R a‖)) + nr) * f x ^ 2
 congr 1;ext x;congr 3
 --> x : Fin 20 → Space
 --> ⊢ ∑ x_1, (∑ x_2 < x_1, -1 * -1 / ‖x x_1 - x x_2‖ + (List.map (fun n => -1 * n.1 / ‖x x_1 - n.2‖) nuclei).sum) = ∑ i, ((∑ j, if j < i then 1 / ‖x i - x j‖ else 0) - ∑ a, ZZ ↑a * (1 / ‖x i - R a‖))
 refine Finset.sum_congr rfl fun i _=>?_
 --> i : Fin 20;  x✝ : i ∈ Finset.univ
 --> ⊢ ∑ x_1 < i, -1 * -1 / ‖x i - x x_1‖ + (List.map (fun n => -1 * n.1 / ‖x i - n.2‖) nuclei).sum = … - ∑ a, ZZ ↑a * (1 / ‖x i - R a‖)
 rw [←Finset.sum_filter,Finset.filter_gt_eq_Iio]
 --> ⊢ … = ∑ a < i, 1 / ‖x i - x a‖ - ∑ a, ZZ ↑a * (1 / ‖x i - R a‖)
 simp [nuc,Fin.sum_univ_five];/-> ⊢ ∑ x_1 < i, ‖x i - x x_1‖⁻¹ + (-ZZ 0 / ‖x i - R 0‖ + (-ZZ 1 / ‖x i - R 1‖ + (-ZZ 2 / ‖x i - R 2‖ + (-ZZ 3 / ‖x i - R 3‖ + -ZZ 4 / ‖x i - R 4‖)))) = ∑ x_1 < i, ‖x i - x x_1‖⁻¹ - (ZZ 0 * ‖x i - R 0‖⁻¹ + ZZ 1 * ‖x i - R 1‖⁻¹ + ZZ 2 * ‖x i - R 2‖⁻¹ + ZZ 3 * ‖x i - R 3‖⁻¹ + ZZ 4 * ‖x i - R 4‖⁻¹) -/ ring
def Dv (f:X→ℝ) (x v:X) (d:ℝ):=HasDerivAt (fun t:ℝ=>f (x+t•v)) d 0
lemma dv {f:X→ℝ} (h:Differentiable ℝ f) (x v):HasDerivAt (fun t:ℝ=>f (x+t•v)) (fderiv ℝ f x v) 0 := (h x).hasFDerivAt.hasLineDerivAt v
lemma dn (x a:Space) (k):HasDerivAt (fun t:ℝ=>‖x+t•EuclideanSpace.single k 1-a‖^2) (2*(x k-a k)) 0 := by
 refine ((((hasDerivAt_id' (0:ℝ)).smul_const (EuclideanSpace.single k (1:ℝ))).const_add x).sub_const a).norm_sq.congr_deriv ?_
 simp [EuclideanSpace.inner_single_right]
lemma mar {p:Fin 20→Space→ℝ} (h:∀i,HI (p i) 1) (i) {f:Space→ℝ} {v} (k:HI (fun x=>p i x*f x) v):HI (fun x:X=>(∏j,p j (x j))*f (x i)) v := by
 have H(j):HI (fun x=>p j x*(if j=i then f x else 1)) (if j=i then v else 1):=by
  split_ifs with e
  --> e : j = i  ⊢ HI (fun x => p j x * f x) v
  rwa [e]
  --> e : ¬j = i  ⊢ HI (fun x => p j x * 1) 1
  simpa using h j
 exact (HI.pr H).c (fun x=>by rw [Finset.prod_mul_distrib];simp) (by simp)
lemma mar2 {p:Fin 20→Space→ℝ} (h:∀i,HI (p i) 1) {i l} (n:i≠l) {f g:Space→ℝ} {v w} (k:HI (fun x=>p i x*f x) v) (m:HI (fun x=>p l x*g x) w):HI (fun x:X=>(∏j,p j (x j))*(f (x i)*g (x l))) (v*w) := by
 have H(j):HI (fun x=>p j x*((if j=i then f x else 1)*(if j=l then g x else 1))) ((if j=i then v else 1)*(if j=l then w else 1)):=by
  split_ifs <;> simp_all
 exact (HI.pr H).c (fun x=>by simp only [Finset.prod_mul_distrib];simp) (by rw [Finset.prod_mul_distrib];/-> ⊢ ((∏ x, if x = i then v else 1) * ∏ x, if x = l then w else 1) = v * w -/ simp)
lemma pair {ι:Type} [Fintype ι] {p:Fin 20→Space→ℝ} (h:∀i,HI (p i) 1) (M:∀i,Measurable (p i)) (P:∀i x,0≤p i x) (c s:Fin 20→ι→ℝ) (a:Fin 20→ι→Space) (S:∀i m,0<s i m) (e:∀i x,p i x=∑m,c i m*G (s i m) (a i m) x) {i j} (n:i≠j):HI (fun x:X=>(∏l,p l (x l))*(1/‖x i-x j‖)) (∑m,∑n,c i m*c j n*K (s i m+s j n) (a i m) (a j n)) := by
 have Q(x:X):0≤∏l,p l (x l):=Finset.prod_nonneg fun _ _=>P _ _
 have A(u:ℝ) (U:0<u):HI (fun x:X=>(∏l,p l (x l))*G u (x j) (x i)) (∑m:ι×ι,c i m.1*c j m.2*G (s i m.1+s j m.2+u) (a j m.2) (a i m.1)):=by
  have U:=half_pos U
  --> U : 0 < u / 2
  have B(i z):HI (fun x=>p i x*G (u/2) z x) (∑m,c i m*G (s i m+u/2) (a i m) z):=
   (HI.su fun m=>(Gc (S i m) U (a i m) z).mul (c i m)).c (by simp [e,Finset.sum_mul,mul_assoc]) (by simp only [Gs])
  have C:HI (fun z=>(∑m,c i m*G (s i m+u/2) (a i m) z)*(∑m,c j m*G (s j m+u/2) (a j m) z)) _:=
   (HI.su fun m=>HI.su fun n=>(Gc (add_pos (S i m) U) (add_pos (S j n) U) (a i m) (a j n)).mul (c i m*c j n)).c (fun x=>by rw [Finset.sum_mul_sum];congr! 2;ring) rfl
  --> C : HI (fun z => (∑ m, c i m * G (s i m + u / 2) (a i m) z) * ∑ m, c j m * G (s j m + u / 2) (a j m) z) (∑ i_1, ∑ i_2, c i i_1 * c j i_2 * G (s i i_1 + u / 2 + (s j i_2 + u / 2)) (a j i_2) (a i i_1))
  refine (ton (m:=volume) (f:=fun (z:Space) (x:X)=>(∏l,p l (x l))*(G (u/2) z (x i)*G (u/2) z (x j))) (by unfold G Function.uncurry;fun_prop) (fun z x=>mul_nonneg (Q x) (mul_nonneg (G0 ..) (G0 ..))) (ae_of_all _ fun z=>mar2 h n (B i z) (B j z)) C.1).c (fun x=>?_) ?_
  --> x : X
  --> ⊢ ∫ (u_1 : Space), (∏ l, p l (x l)) * (G (u / 2) u_1 (x i) * G (u / 2) u_1 (x j)) = (∏ l, p l (x l)) * G u (x j) (x i)
  · rw [integral_const_mul]
    --> ⊢ (∏ l, p l (x l)) * ∫ (a : Space), G (u / 2) a (x i) * G (u / 2) a (x j) = (∏ l, p l (x l)) * G u (x j) (x i)
    have:=(Gc U U (x i) (x j)).2
    --> this : ∫ (x_1 : Space), (fun x_2 => G (u / 2) (x i) x_2 * G (u / 2) (x j) x_2) x_1 = G (u / 2 + u / 2) (x j) (x i)
    simp only [Gs,add_halves] at this ⊢;/-> this : ∫ (x_1 : Space), G (u / 2) x_1 (x i) * G (u / 2) x_1 (x j) = G u (x i) (x j)  ⊢ (∏ l, p l (x l)) * ∫ (a : Space), G (u / 2) a (x i) * G (u / 2) a (x j) = (∏ l, p l (x l)) * G u (x i) (x j) -/ rw [this]
  --> ⊢ ∫ (u_1 : Space), (∑ m, c i m * G (s i m + u / 2) (a i m) u_1) * ∑ m, c j m * G (s j m + u / 2) (a j m) u_1 = ∑ m, …
  · rw [C.2,Fintype.sum_prod_type];congr! 4;/-> x✝¹ : ι;  a✝¹ : x✝¹ ∈ Finset.univ;  x✝ : ι;  a✝ : x✝ ∈ Finset.univ  ⊢ s i x✝¹ + u / 2 + (s j x✝ + u / 2) = s i (x✝¹, x✝).1 + s j (x✝¹, x✝).2 + u -/ ring
 have I(m:ι×ι):=(Ki (add_pos (S i m.1) (S j m.2)) (a i m.1) (a j m.2)).const_mul (c i m.1*c j m.2)
 --> I : ∀ (m : ι × ι), Integrable (fun x => c i m.1 * c j m.2 * (π * G (s i m.1 + s j m.2 + x) (a j m.2) (a i m.1))) (volume.restrict (Set.Ioi 0))
 refine (ton (f:=fun u (x:X)=>(∏l,p l (x l))*(π*G (0+u) (x j) (x i))) (by unfold G Function.uncurry;fun_prop) (fun u x=>mul_nonneg (Q x) (mul_nonneg pi_pos.le (G0 ..))) ?_ (integrable_finset_sum Finset.univ fun m _=>I m)).c (fun x=>by rw [integral_const_mul,←K0,K]) ?_
 --> ⊢ ∀ᵐ (u : ℝ) ∂volume.restrict (Set.Ioi 0), HI (fun x => (∏ l, p l (x l)) * (π * G (0 + u) (x j) (x i))) (∑ i_1, c i i_1.1 * c j i_1.2 * (π * G (s i i_1.1 + s j i_1.2 + u) (a j i_1.2) (a i i_1.1)))
 · filter_upwards [ae_restrict_mem measurableSet_Ioi] with u U
   --> u : ℝ;  U : u ∈ Set.Ioi 0
   exact ((A u U).mul π).c (fun x=>by rw [zero_add];ring) (by rw [Finset.mul_sum];congr! 1;/-> x✝ : ι × ι;  a✝ : x✝ ∈ Finset.univ  ⊢ π * (c i x✝.1 * c j x✝.2 * G (s i x✝.1 + s j x✝.2 + u) (a j x✝.2) (a i x✝.1)) = c i x✝.1 * c j x✝.2 * (π * G (s i x✝.1 + s j x✝.2 + u) (a j x✝.2) (a i x✝.1)) -/ ring)
 --> ⊢ ∫ (u : ℝ) in Set.Ioi 0, ∑ i_1, c i i_1.1 * c j i_1.2 * (π * G (s i i_1.1 + s j i_1.2 + u) (a j i_1.2) (a i i_1.1)) = ∑ m, …
 · rw [integral_finset_sum _ fun m _=>I m];/-> ⊢ ∑ i_1, ∫ (a_1 : ℝ) in Set.Ioi 0, c i i_1.1 * c j i_1.2 * (π * G (s i i_1.1 + s j i_1.2 + a_1) (a j i_1.2) (a i i_1.1)) = … -/ simp only [K,integral_const_mul,Fintype.sum_prod_type]
lemma Vh (x):V x=∑i,((∑j,1/‖x i-x j‖)/2-∑a:Fin 5,ZZ a*(1/‖x i-R a‖))+nr:=by
 have e(i j):1/‖x i-x j‖=(if j< i then 1/‖x i-x j‖ else 0)+(if i<j then 1/‖x j-x i‖ else 0):=by
  rcases lt_trichotomy i j with h|h|h
  --> h : i < j
  simp [h,h.not_gt,norm_sub_rev];simp [h];/-> h : j < i -/ simp [h,h.not_gt]
 have h:=congrArg (fun f:Fin 20→Fin 20→ℝ=>∑i,∑j,f i j) (funext₂ e)
 --> h : ∑ i, ∑ j, 1 / ‖x i - x j‖ = ∑ i, ∑ j, ((if j < i then 1 / ‖x i - x j‖ else 0) + if i < j then 1 / ‖x j - x i‖ else 0)
 simp only [Finset.sum_add_distrib] at h
 --> h : ∑ i, ∑ j, 1 / ‖x i - x j‖ = (∑ x_1, ∑ x_2, if x_2 < x_1 then 1 / ‖x x_1 - x x_2‖ else 0) + ∑ x_1, ∑ x_2, if x_1 < x_2 then 1 / ‖x x_2 - x x_1‖ else 0
 rw [Finset.sum_comm (f:=fun i j=>if i<j then 1/‖x j-x i‖ else 0)] at h
 --> h : ∑ i, ∑ j, 1 / ‖x i - x j‖ = … + ∑ y, ∑ x_1, if x_1 < y then 1 / ‖x y - x x_1‖ else 0
 simp only [V,Finset.sum_sub_distrib,←Finset.sum_div];/-> ⊢ (∑ x_1, ∑ j, if j < x_1 then 1 / ‖x x_1 - x j‖ else 0) - ∑ x_1, ∑ a, ZZ ↑a * (1 / ‖x x_1 - R a‖) + nr = (∑ i, ∑ j, 1 / ‖x i - x j‖) / 2 - ∑ x_1, ∑ a, ZZ ↑a * (1 / ‖x x_1 - R a‖) + nr -/ linarith
abbrev Sm (f:X→ℝ):=ContDiff ℝ (⊤:ℕ∞) f
lemma sd {f} (h:Sm f):Differentiable ℝ f:=h.differentiable (by simp)
lemma sc {f} (h:Sm f):Continuous (fderiv ℝ f):=h.continuous_fderiv (by simp)
lemma Tc {f} (h:Sm f):Continuous (T f):=by have:=sc h;unfold T;/-> this : Continuous (fderiv ℝ f)  ⊢ Continuous fun x => ∑ i, ∑ k, (fderiv ℝ f x) (ee i k) ^ 2 / 2 -/ fun_prop
lemma T0 (f x):0≤T f x:=by unfold T;positivity
structure UF:Prop where
 w:∀(a:Fin 20) (i:Fin 18),0<ow (orb a) i
 u:∀(a:Fin 20) (i:Fin 18),0<ou (orb a) i
 n:∀a:Fin 20,0<nm (orb a)
def OC (a i:ℕ):Space:=WithLp.toLp 2 fun k=>oc a i k
def og (a:Fin 20) (i:Fin 18) (x:Space):=ou (orb a) i/√(nm (orb a))*G (ow (orb a) i) (OC (orb a) i) x
def O (a x):=∑i,og a i x
def Od (a:Fin 20) (k:Fin 3) (x:Space):=∑i,og a i x*(-2*(x k-oc (orb a) i k)/ow (orb a) i)
def PC (a i j:ℕ):Space:=WithLp.toLp 2 fun k=>pc a i j k
def W (x:X):=∏i,O i (x i)
@[fun_prop] lemma Os (a):ContDiff ℝ (⊤:ℕ∞) (O a):=
 ContDiff.sum fun i _=>contDiff_const.mul (((((contDiff_id.sub contDiff_const).norm_sq ℝ).neg.div_const _).exp).div_const _)
lemma Ws:Sm W:=contDiff_prod fun i _=>by fun_prop
lemma dO (a k x):HasDerivAt (fun t:ℝ=>O a (x+t•EuclideanSpace.single k 1)) (Od a k x) 0:=by
 refine HasDerivAt.fun_sum fun i _=>?_
 --> i : Fin 18;  x✝ : i ∈ Finset.univ
 --> ⊢ HasDerivAt (fun t => og a i (x + t • EuclideanSpace.single k 1)) (og a i x * (-2 * (x.ofLp k - oc (orb ↑a) ↑i ↑k) / ow (orb ↑a) ↑i)) 0
 refine ((((dn x _ k).fun_neg.div_const _).exp.div_const _).const_mul _).congr_deriv ?_
 --> ⊢ ou (orb ↑a) ↑i / √(nm (orb ↑a)) * (rexp (-‖x + 0 • EuclideanSpace.single k 1 - OC (orb ↑a) ↑i‖ ^ 2 / ow (orb ↑a) ↑i) * (-(2 * (x.ofLp k - (OC (orb ↑a) ↑i).ofLp k)) / ow (orb ↑a) ↑i) / √(π * ow (orb ↑a) ↑i) ^ 3) = og a i x * …
 simp only [og,G,OC,zero_smul,add_zero];/-> ⊢ ou (orb ↑a) ↑i / √(nm (orb ↑a)) * (rexp (-‖x - WithLp.toLp 2 fun k => oc (orb ↑a) ↑i ↑k‖ ^ 2 / ow (orb ↑a) ↑i) * (-(2 * (x.ofLp k - oc (orb ↑a) ↑i ↑k)) / ow (orb ↑a) ↑i) / √(π * ow (orb ↑a) ↑i) ^ 3) = ou (orb ↑a) ↑i / √(nm (orb ↑a)) * (rexp (-‖x - WithLp.toLp 2 fun k => oc (orb ↑a) ↑i ↑k‖ ^ 2 / ow (orb ↑a) ↑i) / √(π * ow (orb ↑a) ↑i) ^ 3) * … -/ ring
section
variable (H:UF)
include H
lemma Op (a x):0<O a x:=Finset.sum_pos (fun i _=>by have:=H.w a i;have:=H.u a i;have:=H.n a;unfold og G;positivity) Finset.univ_nonempty
lemma Wp (x):0<W x:=Finset.prod_pos fun _ _=>Op H _ _
lemma pwp (a:Fin 20) (i j:Fin 18):0<pw (orb a) i j:=by have:=H.w a i;have:=H.w a j;unfold pw;/-> this✝ : 0 < ow (orb ↑a) ↑i;  this : 0 < ow (orb ↑a) ↑j  ⊢ 0 < ow (orb ↑a) ↑i * ow (orb ↑a) ↑j / (ow (orb ↑a) ↑i + ow (orb ↑a) ↑j) -/ positivity
lemma ogg (a i j x):og a i x*og a j x=ov (orb a) i j/nm (orb a)*G (pw (orb a) i j) (PC (orb a) i j) x:=by
 rw [og,og,mul_mul_mul_comm,GG (H.w a i) (H.w a j),div_mul_div_comm,mul_self_sqrt (H.n a).le,←mul_assoc]
 --> ⊢ ou (orb ↑a) ↑i * ou (orb ↑a) ↑j / nm (orb ↑a) * G (ow (orb ↑a) ↑i + ow (orb ↑a) ↑j) (OC (orb ↑a) ↑j) (OC (orb ↑a) ↑i) * G (ow (orb ↑a) ↑i * ow (orb ↑a) ↑j / (ow (orb ↑a) ↑i + ow (orb ↑a) ↑j)) (mid (ow (orb ↑a) ↑i) (ow (orb ↑a) ↑j) (OC (orb ↑a) ↑i) (OC (orb ↑a) ↑j)) x = …
 congr 1
 --> ⊢ … = ov (orb ↑a) ↑i ↑j / nm (orb ↑a)
 simp only [G,ov,ns,OC,Finset.sum_range];/-> ⊢ … * (rexp ((-∑ x, (oc (orb ↑a) ↑i ↑x - oc (orb ↑a) ↑j ↑x) ^ 2) / (ow (orb ↑a) ↑i + ow (orb ↑a) ↑j)) / √(π * (ow (orb ↑a) ↑i + ow (orb ↑a) ↑j)) ^ 3) = ou (orb ↑a) ↑i * ou (orb ↑a) ↑j * (rexp ((-∑ i_1, (oc (orb ↑a) ↑i ↑i_1 - oc (orb ↑a) ↑j ↑i_1) ^ 2) / (ow (orb ↑a) ↑i + ow (orb ↑a) ↑j)) / √(π * (ow (orb ↑a) ↑i + ow (orb ↑a) ↑j)) ^ 3) / nm (orb ↑a) -/ ring
lemma O2 (a x):O a x^2=∑i:Fin 18,∑j:Fin 18,ov (orb a) i j/nm (orb a)*G (pw (orb a) i j) (PC (orb a) i j) x:=by
 simp only [O,sq,Finset.sum_mul_sum,ogg H]
lemma O1 (a):HI (fun x=>O a x^2) 1:=
 (HI.su fun i=>HI.su fun j=>(G1 (pwp H a i j) _).mul _).c (fun x=>(O2 H a x).symm) (by
  --> ⊢ ∑ i, ∑ i_1, ov (orb ↑a) ↑i ↑i_1 / nm (orb ↑a) * 1 = 1
  simp only [mul_one,←Finset.sum_div];rw [div_eq_one_iff_eq (H.n a).ne'];/-> ⊢ ∑ i, ∑ i_1, ov (orb ↑a) ↑i ↑i_1 = nm (orb ↑a) -/ simp only [nm,Finset.sum_range])
lemma W1:HI (fun x=>W x^2) 1:=(HI.pr (O1 H)).c (fun x=>Finset.prod_pow ..) (by simp)
lemma Wa (a:Fin 20) (b:Fin 5):HI (fun x=>W x^2*(1/‖x a-R b‖)) (att (orb a) b):=by
 simp only [W,←Finset.prod_pow]
 --> ⊢ HI (fun x => (∏ x_1, O x_1 (x x_1) ^ 2) * (1 / ‖x a - R b‖)) (att (orb ↑a) ↑b)
 refine mar (O1 H) a (f:=fun x=>1/‖x-R b‖) ?_
 --> ⊢ HI (fun x => O a x ^ 2 * (1 / ‖x - R b‖)) (att (orb ↑a) ↑b)
 refine (HI.su fun i=>HI.su fun j=>(GK (pwp H a i j) le_rfl (PC (orb a) i j) (R b)).mul (ov (orb a) i j/nm (orb a))).c (fun x=>?_) ?_
 --> x : Space
 --> ⊢ ∑ i, ∑ i_1, ov (orb ↑a) ↑i ↑i_1 / nm (orb ↑a) * (G (pw (orb ↑a) ↑i ↑i_1) (PC (orb ↑a) ↑i ↑i_1) x * K 0 x (R b)) = O a x ^ 2 * (1 / ‖x - R b‖)
 simp only [O2 H,K0,Finset.sum_mul,mul_assoc]
 --> ⊢ ∑ i, ∑ i_1, ov (orb ↑a) ↑i ↑i_1 / nm (orb ↑a) * K (pw (orb ↑a) ↑i ↑i_1 + 0) (PC (orb ↑a) ↑i ↑i_1) (R b) = att (orb ↑a) ↑b
 simp only [att,Finset.sum_range,add_zero,KF (pwp H _ _ _),ns,PC,R]
lemma Wr (a b:Fin 20):HI (fun x=>W x^2*(if b<a then 1/‖x a-x b‖ else 0)) (if b<a then rep (orb a) (orb b) else 0):=by
 split_ifs with h
 swap;/-> h : ¬b < a  ⊢ HI (fun x => W x ^ 2 * 0) 0 -/ simp [HI]
 --> h : b < a  ⊢ HI (fun x => W x ^ 2 * (1 / ‖x a - x b‖)) (rep (orb ↑a) (orb ↑b))
 refine (pair (ι:=Fin 18×Fin 18) (O1 H) (fun i=>(Os i).continuous.measurable.pow_const 2) (fun _ _=>sq_nonneg _) (fun a m=>ov (orb a) m.1 m.2/nm (orb a)) _ (fun a m=>PC (orb a) m.1 m.2) (fun a m=>pwp H a m.1 m.2) (by intros;simp only [O2 H,Fintype.sum_prod_type]) h.ne').c (fun x=>by rw [Finset.prod_pow,W]) ?_
 --> ⊢ ∑ m, ∑ n, ov (orb ↑a) ↑m.1 ↑m.2 / nm (orb ↑a) * (ov (orb ↑b) ↑n.1 ↑n.2 / nm (orb ↑b)) * K (pw (orb ↑a) ↑m.1 ↑m.2 + pw (orb ↑b) ↑n.1 ↑n.2) (PC (orb ↑a) ↑m.1 ↑m.2) (PC (orb ↑b) ↑n.1 ↑n.2) = rep (orb ↑a) (orb ↑b)
 simp only [rep,Finset.sum_range,Fintype.sum_prod_type,KF (add_pos (pwp H _ _ _) (pwp H _ _ _)),ns,PC,Finset.mul_sum,mul_assoc]
lemma Wk (a k):HI (fun x=>fderiv ℝ W x (ee a k)^2/2) (ki (orb a) k/2):=by
 have A:HI (fun x=>O a x^2*(Od a k x/O a x)^2) (ki (orb a) k):=by
  refine (HI.su fun i=>HI.su fun j=>(G2 (pwp H a i j) (PC (orb a) i j) k (oc (orb a) i k) (oc (orb a) j k)).mul (ov (orb a) i j/nm (orb a)*(4/(ow (orb a) i*ow (orb a) j)))).c (fun x=>?_) (by simp only [ki,Finset.sum_range,PC])
  --> x : Space
  --> ⊢ ∑ i, ∑ i_1, ov (orb ↑a) ↑i ↑i_1 / nm (orb ↑a) * (4 / (ow (orb ↑a) ↑i * ow (orb ↑a) ↑i_1)) * (G (pw (orb ↑a) ↑i ↑i_1) (PC (orb ↑a) ↑i ↑i_1) x * ((x.ofLp k - oc (orb ↑a) ↑i ↑k) * (x.ofLp k - oc (orb ↑a) ↑i_1 ↑k))) = O a x ^ 2 * (Od a k x / O a x) ^ 2
  rw [←mul_pow,mul_div_cancel₀ _ (Op H a x).ne',sq,Od,Finset.sum_mul_sum]
  --> ⊢ … = ∑ i, ∑ j, og a i x * (-2 * (x.ofLp k - oc (orb ↑a) ↑i ↑k) / ow (orb ↑a) ↑i) * (og a j x * (-2 * (x.ofLp k - oc (orb ↑a) ↑j ↑k) / ow (orb ↑a) ↑j))
  refine Finset.sum_congr rfl fun i _=>Finset.sum_congr rfl fun j _=>?_
  --> i : Fin 18;  x✝¹ : i ∈ Finset.univ;  j : Fin 18;  x✝ : j ∈ Finset.univ
  --> ⊢ ov (orb ↑a) ↑i ↑j / nm (orb ↑a) * (4 / (ow (orb ↑a) ↑i * ow (orb ↑a) ↑j)) * (G (pw (orb ↑a) ↑i ↑j) (PC (orb ↑a) ↑i ↑j) x * ((x.ofLp k - oc (orb ↑a) ↑i ↑k) * (x.ofLp k - oc (orb ↑a) ↑j ↑k))) = …
  rw [mul_mul_mul_comm (og a i x),ogg H];/-> ⊢ … = ov (orb ↑a) ↑i ↑j / nm (orb ↑a) * G (pw (orb ↑a) ↑i ↑j) (PC (orb ↑a) ↑i ↑j) x * (-2 * (x.ofLp k - oc (orb ↑a) ↑i ↑k) / ow (orb ↑a) ↑i * …) -/ ring
 refine ((mar (O1 H) a A).mul (1/2)).c (fun x=>?_) (by ring)
 --> x : X
 --> ⊢ 1 / 2 * ((∏ j, O j (x j) ^ 2) * (Od a k (x a) / O a (x a)) ^ 2) = (fderiv ℝ W x) (ee a k) ^ 2 / 2
 have e:fderiv ℝ W x (ee a k)=Od a k (x a)*∏j∈{a}ᶜ,O j (x j):=by
  refine (dv (sd Ws) x _).unique (((dO a k (x a)).mul_const _).congr_of_eventuallyEq (.of_forall fun t=>?_))
  --> t : ℝ
  --> ⊢ (fun t => W (x + t • ee a k)) t = (fun y => O a (x a + y • EuclideanSpace.single k 1) * ∏ j ∈ {a}ᶜ, O j (x j)) t
  simp only [W];rw [Fintype.prod_eq_mul_prod_compl a]
  --> ⊢ O a ((x + t • ee a k) a) * ∏ i ∈ {a}ᶜ, O i ((x + t • ee a k) i) = O a (x a + t • EuclideanSpace.single k 1) * ∏ j ∈ {a}ᶜ, O j (x j)
  exact congrArg₂ _ (by simp [ee]) (Finset.prod_congr rfl fun j h=>by simp at h;/-> j : Fin 20;  h : ¬j = a  ⊢ O j ((x + t • ee a k) j) = O j (x j) -/ simp [ee,h])
 rw [e,Finset.prod_pow,Fintype.prod_eq_mul_prod_compl a];have:=Op H a (x a);/-> this : 0 < O a (x a)  ⊢ 1 / 2 * ((O a (x a) * ∏ i ∈ {a}ᶜ, O i (x i)) ^ 2 * (Od a k (x a) / O a (x a)) ^ 2) = (Od a k (x a) * ∏ j ∈ {a}ᶜ, O j (x j)) ^ 2 / 2 -/ field_simp
lemma WE:Integrable (T W) ∧ HI (fun x=>T W x+V x*W x^2) Numerics.upper:=by
 have A:=HI.su fun a=>HI.su (Wk H a)
 --> A : HI (fun x => ∑ i, ∑ i_1, (fderiv ℝ W x) (ee i i_1) ^ 2 / 2) (∑ i, ∑ i_1, ki (orb ↑i) ↑i_1 / 2)
 refine ⟨A.1,(A.add ((HI.su fun a=>(HI.su (Wr H a)).sub (HI.su fun b=>(Wa H a b).mul (ZZ b))).add ((W1 H).mul nr))).c (fun x=>?_) ?_⟩
 --> x : X
 --> ⊢ ∑ i, ∑ i_1, (fderiv ℝ W x) (ee i i_1) ^ 2 / 2 + (∑ i, ((∑ i_1, W x ^ 2 * if i_1 < i then 1 / ‖x i - x i_1‖ else 0) - ∑ i_1, ZZ ↑i_1 * (W x ^ 2 * (1 / ‖x i - R i_1‖))) + nr * W x ^ 2) = T W x + V x * W x ^ 2
 simp only [T,V,add_mul,sub_mul,Finset.sum_mul,mul_comm (W x^2),mul_assoc]
 --> ⊢ ∑ i, ∑ i_1, ki (orb ↑i) ↑i_1 / 2 + (∑ i, ((∑ i_1, if i_1 < i then rep (orb ↑i) (orb ↑i_1) else 0) - ∑ i_1, ZZ ↑i_1 * att (orb ↑i) ↑i_1) + nr * 1) = Numerics.upper
 simp only [Numerics.upper,Finset.sum_range,mul_one,Fin.lt_def]
lemma WV:Integrable fun x=>V x*W x^2:=((WE H).2.1.sub (WE H).1).congr (ae_of_all _ fun x=>by simp)
lemma loc {v f:X→ℝ} (i:Integrable fun x=>v x*W x^2) (s:Sm f) (c:HasCompactSupport f):Integrable fun x=>v x*f x^2:=by
 have C:Continuous fun x=>f x*(f x/W x^2):=s.continuous.mul (s.continuous.div (Ws.continuous.pow 2) fun x=>(pow_pos (Wp H x) 2).ne')
 obtain ⟨b,h⟩:=C.bounded_above_of_compact_support c.mul_right
 --> b : ℝ;  h : ∀ (x : X), ‖f x * (f x / W x ^ 2)‖ ≤ b
 exact (i.bdd_mul C.aestronglyMeasurable (ae_of_all _ h)).congr (ae_of_all _ fun x=>by have:=Wp H x;dsimp only;/-> x : X;  this : 0 < W x  ⊢ f x * (f x / W x ^ 2) * (v x * W x ^ 2) = v x * f x ^ 2 -/ field_simp)
end
def Sy (f:X→ℝ):=∀(p:Equiv.Perm (Fin 20)) x,f (x∘p)=f x
lemma HI.pe {f:X→ℝ} {v} (h:HI f v) (p:Equiv.Perm (Fin 20)):HI (fun x:X=>f (x∘p)) v:=by
 have m:=(volume_measurePreserving_piCongrLeft (fun _=>Space) p).symm
 --> m : MeasurePreserving (⇑(MeasurableEquiv.piCongrLeft (fun x => Space) p).symm) volume volume
 exact ⟨m.integrable_comp_of_integrable h.1,(m.integral_comp' f).trans h.2⟩
lemma Tpe {f} (s:Sm f) (p:Equiv.Perm (Fin 20)) (x):T (fun x=>f (x∘p)) x=T f (x∘p):=by
 have S:Sm fun x=>f (x∘p):=s.comp (by unfold Function.comp;/-> ⊢ ContDiff ℝ ↑⊤ fun x x_1 => x (p x_1) -/ fun_prop)
 have e(i k):fderiv ℝ (fun x=>f (x∘p)) x (ee (p i) k)=fderiv ℝ f (x∘p) (ee i k):=by
  refine (dv (sd S) _ _).unique ((dv (sd s) _ _).congr_of_eventuallyEq (.of_forall fun t=>congrArg f ?_))
  --> t : ℝ  ⊢ (x + t • ee (p i) k) ∘ ⇑p = x ∘ ⇑p + t • ee i k
  funext j;/-> j : Fin 20  ⊢ ((x + t • ee (p i) k) ∘ ⇑p) j = (x ∘ ⇑p + t • ee i k) j -/ simp [ee,Pi.single_apply]
 rw [T,←Equiv.sum_comp p];/-> ⊢ ∑ i, ∑ k, (fderiv ℝ (fun x => f (x ∘ ⇑p)) x) (ee (p i) k) ^ 2 / 2 = T f (x ∘ ⇑p) -/ simp only [e,T]
lemma rms {ι:Type} [Fintype ι] [Nonempty ι] (f:ι→X→ℝ) (s:∀i,Sm (f i)) (p:∀i x,0<f i x):∃g,Sm g∧(∀x,0≤g x)∧(∀x,g x^2=∑i,f i x^2)∧∀x,T g x≤∑i,T (f i) x:=by
 have P(x):0<∑i,f i x^2:=Finset.sum_pos (fun i _=>pow_pos (p i x) 2) Finset.univ_nonempty
 have S:Sm fun x=>√(∑i,f i x^2):=(ContDiff.sum fun i _=>(s i).pow 2).sqrt fun x=>(P x).ne'
 refine ⟨_,S,fun _=>sqrt_nonneg _,fun x=>sq_sqrt (P x).le,fun x=>?_⟩
 --> x : X  ⊢ T (fun x => √(∑ i, f i x ^ 2)) x ≤ ∑ i, T (f i) x
 unfold T
 --> ⊢ ∑ i, ∑ k, (fderiv ℝ (fun x => √(∑ i, f i x ^ 2)) x) (ee i k) ^ 2 / 2 ≤ ∑ i, ∑ i_1, ∑ k, (fderiv ℝ (f i) x) (ee i_1 k) ^ 2 / 2
 rw [Finset.sum_comm (γ:=ι)];refine Finset.sum_le_sum fun a _=>?_
 --> a : Fin 20;  x✝ : a ∈ Finset.univ
 --> ⊢ ∑ k, … (ee a k) ^ 2 / 2 ≤ ∑ x_1, ∑ k, (fderiv ℝ (f x_1) x) (ee a k) ^ 2 / 2
 rw [Finset.sum_comm];refine Finset.sum_le_sum fun k _=>?_
 --> k : Fin 3;  x✝ : k ∈ Finset.univ
 --> ⊢ (fderiv ℝ (fun x => √(∑ i, f i x ^ 2)) x) (ee a k) ^ 2 / 2 ≤ ∑ x_1, (fderiv ℝ (f x_1) x) (ee a k) ^ 2 / 2
 rw [(dv (sd S) x (ee a k)).unique ((HasDerivAt.fun_sum fun i _=>(dv (sd (s i)) x (ee a k)).fun_pow 2).sqrt (P _).ne'),←Finset.sum_div]
 --> ⊢ ((∑ i, ↑2 * f i (x + 0 • ee a k) ^ (2 - 1) * (fderiv ℝ (f i) x) (ee a k)) / (2 * √(∑ i, f i (x + 0 • ee a k) ^ 2))) ^ 2 / 2 ≤ (∑ i, (fderiv ℝ (f i) x) (ee a k) ^ 2) / 2
 gcongr 1
 --> ⊢ … ≤ ∑ i, (fderiv ℝ (f i) x) (ee a k) ^ 2
 simp [mul_assoc,←Finset.mul_sum]
 --> ⊢ ((2 * ∑ i, f i x * (fderiv ℝ (f i) x) (ee a k)) / (2 * √(∑ x_1, f x_1 x ^ 2))) ^ 2 ≤ …
 rw [mul_div_mul_left _ _ two_ne_zero,div_pow,sq_sqrt (P x).le,div_le_iff₀' (P x)]
 --> ⊢ (∑ i, f i x * (fderiv ℝ (f i) x) (ee a k)) ^ 2 ≤ (∑ i, f i x ^ 2) * ∑ i, (fderiv ℝ (f i) x) (ee a k) ^ 2
 exact Finset.sum_mul_sq_le_sq_mul_sq ..
def LB (b:ℝ):=∀f,particles.IsState f→b≤particles.energy f
lemma var1 {b f} (B:LB b) (s:Sm f) (c:HasCompactSupport f) (y:Sy f) (p:0<∫x,f x^2):b*(∫x,f x^2)≤∫x,T f x+V x*f x^2:=by
 obtain ⟨a,e⟩:∃a:ℝ,a^2=(∫x,f x^2)⁻¹:=⟨_,sq_sqrt (by positivity)⟩
 have h:=B (fun x=>a*f x) ⟨contDiff_const.mul s,c.mul_left,fun i j _ _ x=>by
  --> i j : Fin 20;  x✝¹ : i ≠ j
  --> x✝ : ![0, 0, 0, 0, 0, 0, 0, 0, 0, 0, 0, 0, 0, 0, 0, 0, 0, 0, 0, 0] i = ![0, 0, 0, 0, 0, 0, 0, 0, 0, 0, 0, 0, 0, 0, 0, 0, 0, 0, 0, 0] j
  --> x : Fin 20 → Space
  --> ⊢ (fun x => a * f x) (x ∘ ⇑(Equiv.swap i j)) = if ![0, 0, 0, 0, 0, 0, 0, 0, 0, 0, 0, 0, 0, 0, 0, 0, 0, 0, 0, 0] i ∈ [0] then (fun x => a * f x) x else -(fun x => a * f x) x
  rw [if_pos (by clear * -;revert i;decide)];exact congrArg _ (y _ x),by simp only [mul_pow,integral_const_mul,e,inv_mul_cancel₀ p.ne']⟩
 --> h : b ≤ particles.energy fun x => a * f x
 rw [←le_div_iff₀ p,div_eq_inv_mul,←e,←integral_const_mul]
 --> ⊢ b ≤ ∫ (a_1 : X), a ^ 2 * (T f a_1 + V a_1 * f a_1 ^ 2)
 refine h.trans_eq ?_
 --> ⊢ (particles.energy fun x => a * f x) = ∫ (a_1 : X), a ^ 2 * (T f a_1 + V a_1 * f a_1 ^ 2)
 rw [ener];congr 1;ext x
 --> x : X  ⊢ T (fun x => a * f x) x + V x * (a * f x) ^ 2 = a ^ 2 * (T f x + V x * f x ^ 2)
 simp [T,fderiv_const_mul (sd s x),mul_pow,mul_div_assoc,←Finset.mul_sum];/-> ⊢ a ^ 2 * ∑ i, ∑ i_1, (fderiv ℝ f x) (ee i i_1) ^ 2 / 2 + V x * (a ^ 2 * f x ^ 2) = a ^ 2 * (∑ i, ∑ k, (fderiv ℝ f x) (ee i k) ^ 2 / 2 + V x * f x ^ 2) -/ ring
lemma bump:∃c,Sm c∧HasCompactSupport c∧Sy c∧c 0=1:=by
 let b:ContDiffBump (0:Space):=⟨1,2,one_pos,one_lt_two⟩
 refine ⟨fun x=>∏i,b (x i),contDiff_prod fun i _=>b.contDiff.comp (by fun_prop),?_,fun p x=>Equiv.prod_comp p fun i=>b (x i),Finset.prod_eq_one fun i _=>b.one_of_mem_closedBall (by simp [b])⟩
 --> ⊢ HasCompactSupport fun x => ∏ i, ↑b (x i)
 refine HasCompactSupport.intro (isCompact_univ_pi fun _=>b.hasCompactSupport) fun x h=>?_
 --> x : X;  h : x ∉ Set.univ.pi fun x => tsupport ↑b  ⊢ ∏ i, ↑b (x i) = 0
 simp only [Set.mem_univ_pi,not_forall] at h
 --> h : ∃ x_1, x x_1 ∉ tsupport ↑b
 obtain ⟨i,h⟩:=h
 --> i : Fin 20;  h : x i ∉ tsupport ↑b
 exact Finset.prod_eq_zero (Finset.mem_univ i) (image_eq_zero_of_notMem_tsupport h)
lemma scal {c f:X→ℝ} (C:Continuous c) (k:HasCompactSupport c) (i:Integrable f):∃v:ℝ→ℝ,Continuous v∧∀t:ℝ,HI (fun x=>c (t•x)*f x) (v t):=by
 obtain ⟨b,h⟩:=C.bounded_above_of_compact_support k
 --> b : ℝ;  h : ∀ (x : X), ‖c x‖ ≤ b
 have I(t:ℝ):Integrable fun x=>c (t•x)*f x:=i.bdd_mul (Continuous.aestronglyMeasurable (by fun_prop)) (ae_of_all _ fun x=>h _)
 exact ⟨_,continuous_of_dominated (fun t=>(I t).1) (fun t=>ae_of_all _ fun x=>by rw [norm_mul];exact mul_le_mul_of_nonneg_right (h _) (norm_nonneg _)) (i.norm.const_mul b) (ae_of_all _ fun x=>by fun_prop),fun t=>⟨I t,rfl⟩⟩
lemma var2 {b f} (B:LB b) (s:Sm f) (y:Sy f) (p:0<∫x,f x^2) (it:Integrable (T f)) (iv:Integrable fun x=>V x*f x^2):b*(∫x,f x^2)≤∫x,T f x+V x*f x^2:=by
 obtain ⟨c,S,C,Y,o⟩:=bump
 --> c : X → ℝ;  S : Sm c;  C : HasCompactSupport c;  Y : Sy c;  o : c 0 = 1
 have i2:=Integrable.of_integral_ne_zero p.ne'
 --> i2 : Integrable (fun a => f a ^ 2) volume
 have c1:=sc s;have c2:=sc S;have c3:=s.continuous;have c4:=S.continuous
 --> c1 : Continuous (fderiv ℝ f);  c2 : Continuous (fderiv ℝ c);  c3 : Continuous f;  c4 : Continuous c
 let g(t:ℝ) (x:X):=c (t•x)*f x
 have gs(t):Sm (g t):=(S.comp (by fun_prop)).mul s
 obtain ⟨n,nc,N⟩:=scal (c:=fun x=>c x*c x) (by fun_prop) C.mul_left i2
 --> n : ℝ → ℝ;  nc : Continuous n;  N : ∀ (t : ℝ), HI (fun x => c (t • x) * c (t • x) * f x ^ 2) (n t)
 obtain ⟨v,vc,U⟩:=scal (c:=fun x=>c x*c x) (by fun_prop) C.mul_left iv
 --> v : ℝ → ℝ;  vc : Continuous v
 --> U : ∀ (t : ℝ), HI (fun x => c (t • x) * c (t • x) * (V x * f x ^ 2)) (v t)
 have A(i k):∃v:ℝ→ℝ,Continuous v∧∀t,HI (fun x=>fderiv ℝ (g t) x (ee i k)^2/2) (v t):=by
  have j:Integrable fun x=>fderiv ℝ f x (ee i k)^2/2:=it.mono' (Continuous.aestronglyMeasurable (by fun_prop)) (ae_of_all _ fun x=>by
   --> x : X  ⊢ ‖(fderiv ℝ f x) (ee i k) ^ 2 / 2‖ ≤ T f x
   rw [norm_of_nonneg (by positivity),T,←Fintype.sum_prod_type']
   --> ⊢ (fderiv ℝ f x) (ee i k) ^ 2 / 2 ≤ ∑ x_1, (fderiv ℝ f x) (ee x_1.1 x_1.2) ^ 2 / 2
   exact Finset.single_le_sum (f:=fun m:Fin 20×Fin 3=>fderiv ℝ f x (ee m.1 m.2)^2/2) (fun _ _=>by positivity) (Finset.mem_univ (i,k)))
  have l:Integrable fun x=>f x*fderiv ℝ f x (ee i k):=(j.add i2).mono' (Continuous.aestronglyMeasurable (by fun_prop)) (ae_of_all _ fun x=>by
   --> x : X
   --> ⊢ ‖f x * (fderiv ℝ f x) (ee i k)‖ ≤ ((fun x => (fderiv ℝ f x) (ee i k) ^ 2 / 2) + fun a => f a ^ 2) x
   simp only [Pi.add_apply,norm_eq_abs,abs_le];generalize fderiv ℝ f x (ee i k)=d
   --> d : ℝ  ⊢ -(d ^ 2 / 2 + f x ^ 2) ≤ f x * d ∧ f x * d ≤ d ^ 2 / 2 + f x ^ 2
   constructor <;> nlinarith [sq_nonneg (f x+d),sq_nonneg (f x-d),sq_nonneg (f x)])
  obtain ⟨u,_,U⟩:=scal (c:=fun x=>c x*c x) (by fun_prop) C.mul_left j
  --> u : ℝ → ℝ;  left✝ : Continuous u
  --> U : ∀ (t : ℝ), HI (fun x => c (t • x) * c (t • x) * ((fderiv ℝ f x) (ee i k) ^ 2 / 2)) (u t)
  obtain ⟨v,_,V⟩:=scal (c:=fun x=>fderiv ℝ c x (ee i k)*c x) (by fun_prop) C.mul_left l
  --> vc : Continuous v✝
  --> U✝ : ∀ (t : ℝ), HI (fun x => c (t • x) * c (t • x) * (_root_.V x * f x ^ 2)) (v✝ t)
  --> V : ∀ (t : ℝ), HI (fun x => (fderiv ℝ c (t • x)) (ee i k) * c (t • x) * (f x * (fderiv ℝ f x) (ee i k))) (v t)
  obtain ⟨w,_,W⟩:=scal (c:=fun x=>fderiv ℝ c x (ee i k)*fderiv ℝ c x (ee i k)) (by fun_prop) (C.fderiv_apply ℝ _).mul_left i2
  --> w : ℝ → ℝ;  left✝ : Continuous w
  --> W : ∀ (t : ℝ), HI (fun x => (fderiv ℝ c (t • x)) (ee i k) * (fderiv ℝ c (t • x)) (ee i k) * f x ^ 2) (w t)
  refine ⟨fun t=>u t+t*v t+t^2/2*w t,by fun_prop,fun t=>(((U t).add ((V t).mul t)).add ((W t).mul (t^2/2))).c (fun x=>?_) rfl⟩
  --> t : ℝ;  x : X
  --> ⊢ c (t • x) * c (t • x) * ((fderiv ℝ f x) (ee i k) ^ 2 / 2) + t * ((fderiv ℝ c (t • x)) (ee i k) * c (t • x) * (f x * (fderiv ℝ f x) (ee i k))) + t ^ 2 / 2 * ((fderiv ℝ c (t • x)) (ee i k) * (fderiv ℝ c (t • x)) (ee i k) * f x ^ 2) = (fderiv ℝ (g t) x) (ee i k) ^ 2 / 2
  rw [(dv (sd (gs t)) x (ee i k)).unique (((dv (sd S) (t•x) (t•ee i k)).fun_mul (dv (sd s) x (ee i k))).congr_of_eventuallyEq (.of_forall fun r=>by simp only [g,smul_add,smul_comm t r]))]
  --> ⊢ … = ((fderiv ℝ c (t • x)) (t • ee i k) * f (x + 0 • ee i k) + c (t • x + 0 • t • ee i k) * (fderiv ℝ f x) (ee i k)) ^ 2 / 2
  simp;/-> ⊢ … = (t * (fderiv ℝ c (t • x)) (ee i k) * f x + c (t • x) * (fderiv ℝ f x) (ee i k)) ^ 2 / 2 -/ ring
 choose w wc Q using A
 --> w : Fin 20 → Fin 3 → ℝ → ℝ;  wc : ∀ (i : Fin 20) (k : Fin 3), Continuous (w i k)
 --> Q : ∀ (i : Fin 20) (k : Fin 3) (t : ℝ), HI (fun x => (fderiv ℝ (g t) x) (ee i k) ^ 2 / 2) (w i k t)
 have E(t):HI (fun x=>T (g t) x+V x*g t x^2) (∑i,∑k,w i k t+v t):=((HI.su fun i=>HI.su fun k=>Q i k t).add (U t)).c (fun x=>by simp only [T,g];ring) rfl
 have M(t):HI (fun x=>g t x^2) (n t):=(N t).c (fun x=>by simp only [g];ring) rfl
 have z:g 0=f:=by ext x;/-> x : X  ⊢ g 0 x = f x -/ simp [g,o]
 rw [←z,(M 0).2] at p ⊢;rw [(E 0).2]
 --> p : 0 < n 0  ⊢ b * n 0 ≤ ∑ i, ∑ k, w i k 0 + v 0
 have ec:Continuous fun t=>∑i,∑k,w i k t+v t:=by fun_prop
 refine le_of_tendsto_of_tendsto (b:=𝓝[≠] (0:ℝ)) (((nc.tendsto 0).const_mul b).mono_left nhdsWithin_le_nhds) ((ec.tendsto 0).mono_left nhdsWithin_le_nhds) ?_
 --> ⊢ (fun x => b * n x) ≤ᶠ[𝓝[≠] 0] fun t => ∑ i, ∑ k, w i k t + v t
 filter_upwards [self_mem_nhdsWithin,((nc.tendsto 0).eventually_const_lt p).filter_mono nhdsWithin_le_nhds] with t h q
 --> t : ℝ;  h : t ∈ {0}ᶜ;  q : 0 < n t  ⊢ b * n t ≤ ∑ i, ∑ k, w i k t + v t
 rw [←(E t).2];rw [←(M t).2] at q ⊢
 --> q : 0 < ∫ (x : X), (fun x => g t x ^ 2) x
 --> ⊢ b * ∫ (x : X), (fun x => g t x ^ 2) x ≤ ∫ (x : X), (fun x => T (g t) x + V x * g t x ^ 2) x
 exact var1 B (gs t) (C.comp_smul h).mul_right (fun p x=>congrArg₂ (·*·) (Y p (t•x)) (y p x)) q
lemma up (H:UF) {b} (B:LB b) [F:Fintype (Equiv.Perm (Fin 20))]:b≤Numerics.upper:=by
 obtain ⟨g,s,p,e,t⟩:=rms (fun (p:Equiv.Perm (Fin 20)) x=>W (x∘p)) (fun p=>Ws.comp (by unfold Function.comp;fun_prop)) fun _ _=>Wp H _
 --> g : X → ℝ;  s : Sm g;  p : ∀ (x : X), 0 ≤ g x;  e : ∀ (x : X), g x ^ 2 = ∑ i, W (x ∘ ⇑i) ^ 2
 --> t : ∀ (x : X), T g x ≤ ∑ i, T (fun x => W (x ∘ ⇑i)) x
 simp only [Tpe Ws] at t
 --> t : ∀ (x : X), T g x ≤ ∑ x_1, T W (x ∘ ⇑x_1)
 have vp(p:Equiv.Perm (Fin 20)) (x:X):V (x∘p)=V x:=by
  rw [Vh,Vh,←Equiv.sum_comp p (fun i=>(∑j,1/‖x i-x j‖)/2-_)]
  --> ⊢ ∑ i, ((∑ j, 1 / ‖(x ∘ ⇑p) i - (x ∘ ⇑p) j‖) / 2 - ∑ a, ZZ ↑a * (1 / ‖(x ∘ ⇑p) i - R a‖)) + nr = ∑ i, ((∑ j, 1 / ‖x (p i) - x j‖) / 2 - ∑ a, ZZ ↑a * (1 / ‖x (p i) - R a‖)) + nr
  refine congrArg (·+nr) (Finset.sum_congr rfl fun i _=>?_)
  --> i : Fin 20;  x✝ : i ∈ Finset.univ
  --> ⊢ … - … = (∑ j, 1 / ‖x (p i) - x j‖) / 2 - ∑ a, ZZ ↑a * (1 / ‖x (p i) - R a‖)
  rw [←Equiv.sum_comp p fun j=>1/‖x (p i)-x j‖];/-> ⊢ … = (∑ i_1, 1 / ‖x (p i) - x (p i_1)‖) / 2 - ∑ a, ZZ ↑a * (1 / ‖x (p i) - R a‖) -/ rfl
 have N:=(HI.su (W1 H).pe).c (fun x=>(e x).symm) rfl
 --> N : HI (fun x => g x ^ 2) (∑ i, 1)
 have E:=HI.su (WE H).2.pe
 --> E : HI (fun x => ∑ i, (T W (x ∘ ⇑i) + V (x ∘ ⇑i) * W (x ∘ ⇑i) ^ 2)) (∑ i, Numerics.upper)
 have it:Integrable (T g):=(HI.su (HI.pe ⟨(WE H).1,rfl⟩)).1.mono' (Tc s).aestronglyMeasurable (ae_of_all _ fun x=>by rw [norm_of_nonneg (T0 ..)];/-> x : X  ⊢ T g x ≤ ∑ i, T W (x ∘ ⇑i) -/ exact t x)
 have iv:Integrable fun x=>V x*g x^2:=by simpa only [vp,e,Finset.mul_sum] using (HI.su (HI.pe ⟨WV H,rfl⟩)).1
 have P:0<∑_:Equiv.Perm (Fin 20),(1:ℝ):=Finset.sum_pos (fun _ _=>one_pos) Finset.univ_nonempty
 --> P : 0 < ∑ x, 1
 have h:=(var2 B s (fun q x=>by
  --> q : Equiv.Perm (Fin 20);  x : Fin 20 → Space  ⊢ g (x ∘ ⇑q) = g x
  rw [←sq_eq_sq₀ (p _) (p _),e,e];exact Equiv.sum_comp (Equiv.mulLeft q) fun p=>W (x∘p)^2) (by rwa [N.2]) it iv).trans (integral_mono (it.add iv) E.1 fun x=>by
  --> x : X  ⊢ T g x + V x * g x ^ 2 ≤ ∑ i, (T W (x ∘ ⇑i) + V (x ∘ ⇑i) * W (x ∘ ⇑i) ^ 2)
  simp only [Pi.add_apply,vp,Finset.sum_add_distrib,←Finset.mul_sum,e];/-> ⊢ T g x + V x * ∑ i, W (x ∘ ⇑i) ^ 2 ≤ ∑ x_1, T W (x ∘ ⇑x_1) + V x * ∑ i, W (x ∘ ⇑i) ^ 2 -/ linarith [t x])
 --> h : b * ∫ (x : X), g x ^ 2 ≤ ∫ (x : X), ∑ i, (T W (x ∘ ⇑i) + V (x ∘ ⇑i) * W (x ∘ ⇑i) ^ 2)
 rw [N.2,E.2] at h
 --> h : b * ∑ i, 1 ≤ ∑ i, Numerics.upper
 simp only [Finset.sum_const,nsmul_eq_mul] at h P;/-> h : b * (↑Finset.univ.card * 1) ≤ ↑Finset.univ.card * Numerics.upper;  P : 0 < ↑Finset.univ.card * 1 -/ nlinarith
structure LF:Prop where
 c:∀a<5,∀i<16,0≤co a i∧0≤ze a i
 q:∀a<5,∀i<10,0≤qq a i∧0<sk a i
 s:∀l<96,0<sw l
 e:∀j<8001,j=0∨0<ed j
 z:∀a<5,∀m<2,zp a 0=0∧0≤zp a m∧ga a m 8000+(ZZ a+zp a m)/rad 8000+PP a 2 (rad 8000)*100000000000000≤0
 g:∀j<8000,∀a<5,∀m<2,∀t<64,cell a (ZZ a+zp a m) (ga a m j) (cut j t) (cut j (t+1))≤0
 f:∀a<5,0≤ga a 0 8000+zz a 8000+(∑b∈Finset.range 5,(ul 95 b 8000-zz b 8000)-se 95)
 t:∀i<1024,∀u<6,∀v<6,∀w<96,tree 21 ((32*u+i%32)*2097152) ((32*v+i/32)*2097152) (w*2097152)=0
 r:rad 8000≤150
def P (a:ℕ) (r:ℝ):=PP a 0 r+0.00000000000001
def kk (a:ℕ) (r:ℝ):=PP a 1 r/r-PP a 2 r/2
def Good (r:Fin 5→ℝ):=∃l<96,0≤∑a:Fin 5,kk a (r a)+(∑a:Fin 5,P a (r a))*(∑a:Fin 5,UU a l (r a^2)-∑a:Fin 5,ZZ a/r a-se l)
lemma Zp (a):0<ZZ a:=by unfold ZZ;/-> ⊢ 0 < ↑(if a = 0 then 7 else if a = 1 then 5 else 3) -/ split_ifs <;> norm_num
lemma rad0 (j):0≤ rad j:=by unfold rad;/-> ⊢ 0 ≤ ↑(ed j) / 1000000 -/ positivity
lemma seek (f:ℕ→ℝ) (r:ℝ) (n) (h:f 0≤ r):∃j≤n,f j≤ r∧(j=n∨r≤f (j+1)):=by
 induction n with
 --> ⊢ ∃ j ≤ 0, f j ≤ r ∧ (j = 0 ∨ r ≤ f (j + 1))
 | zero=>exact ⟨0,le_rfl,h,.inl rfl⟩
 | succ n i=>
  --> i : ∃ j ≤ n, f j ≤ r ∧ (j = n ∨ r ≤ f (j + 1))  ⊢ ∃ j ≤ n + 1, f j ≤ r ∧ (j = n + 1 ∨ r ≤ f (j + 1))
  obtain ⟨j,a,b,c⟩:=i
  --> j : ℕ;  a : j ≤ n;  b : f j ≤ r;  c : j = n ∨ r ≤ f (j + 1)
  rcases le_total (f (n+1)) r with k|k
  --> k : f (n + 1) ≤ r
  exact ⟨_,le_rfl,k,.inl rfl⟩
  --> k : r ≤ f (n + 1)
  exact ⟨j,by omega,b,.inr (c.elim (fun e=>e ▸ k) id)⟩
lemma gml (a m i n j) (h:j≤n) (k:i+j≤8000):gm a m i n≤ga a m (i+j):=by
 induction n with
 --> h : j ≤ 0  ⊢ gm a m i 0 ≤ ga a m (i + j)
 | zero=>rw [gm];/-> ⊢ (if 0 = 0 then ga a m i else min (gm a m i (0 - 1)) (ga a m (min (i + 0) 8000))) ≤ ga a m (i + j) -/ simp_all
 | succ n I=>
  --> I : j ≤ n → gm a m i n ≤ ga a m (i + j);  h : j ≤ n + 1  ⊢ gm a m i (n + 1) ≤ ga a m (i + j)
  rw [gm];simp
  --> ⊢ gm a m i n ≤ ga a m (i + j) ∨ ga a m (min (i + (n + 1)) 8000) ≤ ga a m (i + j)
  by_cases e:j=n+1
  --> e : j = n + 1
  right;/-> ⊢ ga a m (min (i + (n + 1)) 8000) ≤ ga a m (i + j) -/ rw [←e,min_eq_left k]
  --> e : ¬j = n + 1
  exact .inl (I (by omega))
def rho (e:ℝ) (x:Space) (a:Fin 5):=√(‖x-R a‖^2+e)
lemma rp {e} (h:0<e) (x a):0<rho e x a:=by unfold rho;/-> ⊢ 0 < √(‖x - R a‖ ^ 2 + e) -/ positivity
lemma r2 {e} (h:0<e) (x a):rho e x a^2=‖x-R a‖^2+e:=sq_sqrt (by positivity)
def In (p:ℝ) (x h:ℕ):=x≤p∧p≤x+h
lemma dlh {p x h} (i:In p x h) (c:ℕ):(dl x h c:ℝ)≤(p-c)^2∧(p-c)^2≤dh x h c:=by
 have s (a b:ℕ):((a-b:ℕ):ℝ)=max ((a:ℝ)-b) 0:=by
  rcases le_total a b with h|h <;> simp [h]
 obtain ⟨i,j⟩:=i
 --> i : ↑x ≤ p;  j : p ≤ ↑x + ↑h
 simp only [dl,dh,Nat.cast_pow,Nat.cast_max,s,Nat.cast_add];rw [←sq_abs (p-c)]
 --> ⊢ max (max (↑x - ↑c) 0) (max (↑c - (↑x + ↑h)) 0) ^ 2 ≤ |p - ↑c| ^ 2 ∧ |p - ↑c| ^ 2 ≤ max (max (↑x + ↑h - ↑c) 0) (max (↑c - ↑x) 0) ^ 2
 constructor <;> apply pow_le_pow_left₀ (by positivity) <;> clear s <;> grind
section
variable (H:LF)
include H
lemma PP0 (a:Fin 5) (n r):0≤PP a n r:=Finset.sum_nonneg fun i h=>by
 --> ⊢ 0 ≤ co (↑a) i * ze (↑a) i ^ n * rexp (-ze (↑a) i * r)
 obtain ⟨_,_⟩:=H.c a a.2 i (by simpa using h);/-> left✝ : 0 ≤ co (↑a) i;  right✝ : 0 ≤ ze (↑a) i -/ positivity
lemma PPm (a:Fin 5) (n) {r s} (k:r≤ s):PP a n s≤PP a n r:=Finset.sum_le_sum fun i h=>by
 --> ⊢ co (↑a) i * ze (↑a) i ^ n * rexp (-ze (↑a) i * s) ≤ co (↑a) i * ze (↑a) i ^ n * rexp (-ze (↑a) i * r)
 obtain ⟨_,_⟩:=H.c a a.2 i (by simpa using h);simp only [neg_mul];/-> left✝ : 0 ≤ co (↑a) i;  right✝ : 0 ≤ ze (↑a) i  ⊢ co (↑a) i * ze (↑a) i ^ n * rexp (-(ze (↑a) i * s)) ≤ co (↑a) i * ze (↑a) i ^ n * rexp (-(ze (↑a) i * r)) -/ gcongr
lemma Pp (a:Fin 5) (r):0<P a r:=by have:=PP0 H a 0 r;unfold P;/-> this : 0 ≤ PP (↑a) 0 r  ⊢ 0 < PP (↑a) 0 r + 1e-14 -/ positivity
lemma Pm (a:Fin 5) {r s} (k:r≤ s):P a s≤P a r:=by have:=PPm H a 0 k;unfold P;/-> this : PP (↑a) 0 s ≤ PP (↑a) 0 r  ⊢ PP (↑a) 0 s + 1e-14 ≤ PP (↑a) 0 r + 1e-14 -/ linarith
lemma radp (j) (a:0<j) (b:j≤8000):0<rad j:=by have:=(H.e j (by omega)).resolve_left a.ne';unfold rad;/-> this : 0 < ed j  ⊢ 0 < ↑(ed j) / 1000000 -/ positivity
lemma bin (a:Fin 5) {m j r} (M:m<2) (J:j≤8000) (p:0<r) (l:rad j≤ r) (u:j=8000∨r≤ rad (j+1)):(ga a m j+(ZZ a+zp a m)/r)*P a r≤kk a r:=by
 obtain ⟨_,z,f⟩:=H.z a a.2 m M
 --> left✝ : zp (↑a) 0 = 0;  z : 0 ≤ zp (↑a) m
 --> f : ga (↑a) m 8000 + (ZZ ↑a + zp (↑a) m) / rad 8000 + PP (↑a) 2 (rad 8000) * 100000000000000 ≤ 0
 have Z:0≤ZZ a+zp a m:=by linarith [Zp a]
 have pp:=Pp H a r
 --> pp : 0 < P (↑a) r
 by_cases e:j=8000
 --> e : j = 8000
 · subst e
   --> J : 8000 ≤ 8000;  l : rad 8000 ≤ r;  u : 8000 = 8000 ∨ r ≤ rad (8000 + 1)
   --> ⊢ (ga (↑a) m 8000 + (ZZ ↑a + zp (↑a) m) / r) * P (↑a) r ≤ kk (↑a) r
   have A:=div_le_div_of_nonneg_left Z (radp H 8000 (by simp) le_rfl) l
   --> A : (ZZ ↑a + zp (↑a) m) / r ≤ (ZZ ↑a + zp (↑a) m) / rad 8000
   have B:=div_nonneg (PP0 H a 1 r) p.le
   --> B : 0 ≤ PP (↑a) 1 r / r
   refine (mul_le_mul_of_nonneg_right (show _≤ -PP a 2 (rad 8000)*100000000000000 by linarith) pp.le).trans ?_
   --> ⊢ -PP (↑a) 2 (rad 8000) * 100000000000000 * P (↑a) r ≤ kk (↑a) r
   unfold kk P;/-> ⊢ -PP (↑a) 2 (rad 8000) * 100000000000000 * (PP (↑a) 0 r + 1e-14) ≤ PP (↑a) 1 r / r - PP (↑a) 2 r / 2 -/ nlinarith [PPm H a 2 l,PP0 H a 2 r,mul_nonneg (PP0 H a 0 r) (PP0 H a 2 (rad 8000))]
 --> e : ¬j = 8000
 have u:=u.resolve_left e
 --> u : r ≤ rad (j + 1)
 obtain ⟨t,T,A,B⟩:=seek (cut j) r 63 (by simpa [cut])
 --> t : ℕ;  T : t ≤ 63;  A : cut j t ≤ r;  B : t = 63 ∨ r ≤ cut j (t + 1)
 have B:r≤cut j (t+1):=B.elim (by rintro rfl;simpa [cut]) id
 have c:=H.g j (by omega) a a.2 m M t (by omega)
 --> c : cell (↑a) (ZZ ↑a + zp (↑a) m) (ga (↑a) m j) (cut j t) (cut j (t + 1)) ≤ 0
 have U:0≤cut j t:=by have:=rad0 j;have:=sub_nonneg.2 (l.trans u);unfold cut;/-> this✝ : 0 ≤ rad j;  this : 0 ≤ rad (j + 1) - rad j  ⊢ 0 ≤ rad j + (rad (j + 1) - rad j) * ↑t / 64 -/ positivity
 generalize cut j t=u at *
 --> u : ℝ;  A : u ≤ r;  c : cell (↑a) (ZZ ↑a + zp (↑a) m) (ga (↑a) m j) u (cut j (t + 1)) ≤ 0;  U : 0 ≤ u
 generalize cut j (t+1)=v at *
 --> v : ℝ;  B✝ : t = 63 ∨ r ≤ v;  B : r ≤ v;  c : cell (↑a) (ZZ ↑a + zp (↑a) m) (ga (↑a) m j) u v ≤ 0
 generalize ga a m j=g at *
 --> g : ℝ;  c : cell (↑a) (ZZ ↑a + zp (↑a) m) g u v ≤ 0
 --> ⊢ (g + (ZZ ↑a + zp (↑a) m) / r) * P (↑a) r ≤ kk (↑a) r
 change (ZZ a+zp a m)*P a u+v*PP a 2 u/2+max (g*(u*P a v)) (g*(v*P a u))-PP a 1 v≤0 at c
 have h:g*(r*P a r)≤ max (g*(u*P a v)) (g*(v*P a u)):=by
  rcases le_total g 0 with h|h
  --> h : g ≤ 0
  exact le_max_of_le_left (mul_le_mul_of_nonpos_left (mul_le_mul A (Pm H a B) (Pp H a v).le p.le) h)
  --> h : 0 ≤ g
  exact le_max_of_le_right (mul_le_mul_of_nonneg_left (mul_le_mul B (Pm H a A) pp.le (p.le.trans B)) h)
 have:=mul_le_mul B (PPm H a 2 A) (PP0 H a 2 r) (p.le.trans B)
 --> this : r * PP (↑a) 2 r ≤ v * PP (↑a) 2 u
 have:=mul_le_mul_of_nonneg_left (Pm H a A) Z
 --> this : (ZZ ↑a + zp (↑a) m) * P (↑a) r ≤ (ZZ ↑a + zp (↑a) m) * P (↑a) u
 have:=PPm H a 1 B
 --> this : PP (↑a) 1 v ≤ PP (↑a) 1 r
 unfold kk;field_simp;/-> ⊢ (g * r + (ZZ ↑a + zp (↑a) m)) * P (↑a) r * 2 ≤ PP (↑a) 1 r * 2 - r * PP (↑a) 2 r -/ linarith
lemma box (r:Fin 5→ℝ) (p:∀a,0<r a) (I J:Fin 5→ℕ) (l) (L:l<96)
 (t:0≤∑a:Fin 5,let w:=gm a (if I a<40 then 1 else 0) (I a) (J a-I a)+zz a (I a)+(∑b:Fin 5,(ul l b (J b)-zz b (I b))-se l);min (w*pl a (J a)) (w*ph a (I a)))
 (h:∀a,I a≤J a∧J a≤8000∧rad (I a)≤ r a∧(J a=8000∨r a≤ rad (J a+1))∧(40≤I a∨ZZ a*(∑b:Fin 5,ph b (I b)-ph a (I a))≤zp a 1*pl a (J a))):Good r:=by
 have hi(a:Fin 5):P a (r a)≤ph a (I a):=Pm H a (h a).2.2.1
 let S:=∑a:Fin 5,P a (r a)
 have S0:0≤S:=Finset.sum_nonneg fun a _=>(Pp H a _).le
 generalize e:∑b:Fin 5,(ul l b (J b)-zz b (I b))-se l=w at t
 --> w : ℝ;  e : ∑ b, (ul l (↑b) (J b) - zz (↑b) (I b)) - se l = w;  t : 0 ≤ ∑ a, let w := … + w; …
 refine ⟨l,L,t.trans ((Finset.sum_le_sum (g:=fun a:Fin 5=>kk a (r a)+S*(UU a l (r a^2)-ZZ a/r a-(ul l a (J a)-zz a (I a)))+w*P a (r a)) fun a _=>?_).trans_eq ?_)⟩
 swap
 --> ⊢ ∑ i, (kk (↑i) (r i) + S * (UU (↑i) l (r i ^ 2) - ZZ ↑i / r i - (ul l (↑i) (J i) - zz (↑i) (I i))) + w * P (↑i) (r i)) = ∑ a, kk (↑a) (r a) + (∑ a, P (↑a) (r a)) * (∑ a, UU (↑a) l (r a ^ 2) - ∑ a, ZZ ↑a / r a - se l)
 · simp only [←e,Finset.sum_add_distrib,←Finset.mul_sum,Finset.sum_sub_distrib,S];/-> ⊢ ∑ x, kk (↑x) (r x) + (∑ a, P (↑a) (r a)) * (∑ x, UU (↑x) l (r x ^ 2) - ∑ x, ZZ ↑x / r x - (∑ x, ul l (↑x) (J x) - ∑ x, zz (↑x) (I x))) + (∑ x, ul l (↑x) (J x) - ∑ x, zz (↑x) (I x) - se l) * ∑ a, P (↑a) (r a) = ∑ x, kk (↑x) (r x) + (∑ a, P (↑a) (r a)) * (∑ x, UU (↑x) l (r x ^ 2) - ∑ x, ZZ ↑x / r x - se l) -/ ring
 --> a : Fin 5;  x✝ : a ∈ Finset.univ
 --> ⊢ (let w := gm (↑a) (if I a < 40 then 1 else 0) (I a) (J a - I a) + zz (↑a) (I a) + w; min (w * pl (↑a) (J a)) (w * ph (↑a) (I a))) ≤ kk (↑a) (r a) + S * (UU (↑a) l (r a ^ 2) - ZZ ↑a / r a - (ul l (↑a) (J a) - zz (↑a) (I a))) + w * P (↑a) (r a)
 obtain ⟨A,B,C,D,E⟩:=h a
 --> A : I a ≤ J a;  B : J a ≤ 8000;  C : rad (I a) ≤ r a;  D : J a = 8000 ∨ r a ≤ rad (J a + 1)
 --> E : 40 ≤ I a ∨ ZZ ↑a * (∑ b, ph (↑b) (I b) - ph (↑a) (I a)) ≤ zp (↑a) 1 * pl (↑a) (J a)
 have pa:=p a
 --> pa : 0 < r a
 have lo:pl a (J a)≤P a (r a):=by
  unfold pl;split_ifs with k
  --> k : J a < 8000  ⊢ ph (↑a) (J a + 1) ≤ P (↑a) (r a)
  exact Pm H a (D.resolve_left k.ne)
  --> k : ¬J a < 8000  ⊢ 1e-14 ≤ P (↑a) (r a)
  unfold P;/-> ⊢ 1e-14 ≤ PP (↑a) 0 (r a) + 1e-14 -/ linarith [PP0 H a 0 (r a)]
 have U:ul l a (J a)≤UU a l (r a^2):=by
  have q(i) (h:i∈Finset.range 10):=H.q a a.2 i (Finset.mem_range.1 h)
  --> q : ∀ i ∈ Finset.range 10, 0 ≤ qq (↑a) i ∧ 0 < sk (↑a) i
  have iz(a b:ℝ):(if a=0 then 0 else a*b)=a*b:=by split_ifs with e <;> simp [e]
  simp only [ul,iz];split_ifs with k
  --> k : J a < 8000
  --> ⊢ ∑ x ∈ Finset.range 10, qq (↑a) x * FF (sw l + sk (↑a) x) (rad (J a + 1) ^ 2) ≤ UU (↑a) l (r a ^ 2)
  exact Finset.sum_le_sum fun i h=>mul_le_mul_of_nonneg_left (Fmono (add_pos (H.s l L) (q i h).2) (pow_le_pow_left₀ pa.le (D.resolve_left k.ne) 2)) (q i h).1
  --> k : ¬J a < 8000  ⊢ 0 ≤ UU (↑a) l (r a ^ 2)
  exact Finset.sum_nonneg fun i h=>mul_nonneg (q i h).1 (Fpos (add_pos (H.s l L) (q i h).2) _).le
 have Z:(ZZ a/r a-zz a (I a))*(S-P a (r a))≤zp a (if I a<40 then 1 else 0)/r a*P a (r a):=by
  obtain ⟨z0,z1,_⟩:=H.z a a.2 1 (by simp)
  --> z0 : zp (↑a) 0 = 0;  z1 : 0 ≤ zp (↑a) 1
  --> right✝ : ga (↑a) 1 8000 + (ZZ ↑a + zp (↑a) 1) / rad 8000 + PP (↑a) 2 (rad 8000) * 100000000000000 ≤ 0
  unfold zz;split_ifs with k
  --> k : I a < 40  ⊢ (ZZ ↑a / r a - 0) * (S - P (↑a) (r a)) ≤ zp (↑a) 1 / r a * P (↑a) (r a)
  · have E:=E.resolve_left (by omega)
    --> E : ZZ ↑a * (∑ b, ph (↑b) (I b) - ph (↑a) (I a)) ≤ zp (↑a) 1 * pl (↑a) (J a)
    have s:=Finset.single_le_sum (fun b _=>sub_nonneg.2 (hi b)) (Finset.mem_univ a)
    --> s : ph (↑a) (I a) - P (↑a) (r a) ≤ ∑ x, (ph (↑x) (I x) - P (↑x) (r x))
    rw [Finset.sum_sub_distrib] at s
    --> s : ph (↑a) (I a) - P (↑a) (r a) ≤ ∑ x, ph (↑x) (I x) - ∑ x, P (↑x) (r x)
    have:=mul_le_mul_of_nonneg_left s (Zp a).le
    --> this : ZZ ↑a * (ph (↑a) (I a) - P (↑a) (r a)) ≤ ZZ ↑a * (∑ x, ph (↑x) (I x) - ∑ x, P (↑x) (r x))
    have:=mul_le_mul_of_nonneg_left lo z1
    --> this : zp (↑a) 1 * pl (↑a) (J a) ≤ zp (↑a) 1 * P (↑a) (r a)
    field_simp;simp only [S];/-> ⊢ (ZZ ↑a - r a * 0) * (∑ a, P (↑a) (r a) - P (↑a) (r a)) ≤ P (↑a) (r a) * zp (↑a) 1 -/ linarith
  --> k : ¬I a < 40
  --> ⊢ (ZZ ↑a / r a - ZZ ↑a / rad (I a)) * (S - P (↑a) (r a)) ≤ zp (↑a) 0 / r a * P (↑a) (r a)
  · rw [z0,zero_div,zero_mul]
    --> ⊢ (ZZ ↑a / r a - ZZ ↑a / rad (I a)) * (S - P (↑a) (r a)) ≤ 0
    exact mul_nonpos_of_nonpos_of_nonneg (sub_nonpos.2 (div_le_div_of_nonneg_left (Zp a).le (radp H _ (by omega) (by omega)) C)) (sub_nonneg.2 (Finset.single_le_sum (fun b _=>(Pp H b (r b)).le) (Finset.mem_univ a)))
 have M:(if I a<40 then 1 else 0)<2:=by split_ifs <;> simp
 generalize (if I a<40 then 1 else 0)=m at *
 --> m : ℕ;  Z : (ZZ ↑a / r a - zz (↑a) (I a)) * (S - P (↑a) (r a)) ≤ zp (↑a) m / r a * P (↑a) (r a)
 --> M : m < 2  ⊢ (let w := gm (↑a) m (I a) (J a - I a) + zz (↑a) (I a) + w; …) ≤ …
 obtain ⟨j,j1,j2,j3⟩:=seek (fun j=>rad (I a+j)) (r a) (J a-I a) C
 --> j : ℕ;  j1 : j ≤ J a - I a;  j2 : rad (I a + j) ≤ r a;  j3 : j = J a - I a ∨ r a ≤ rad (I a + (j + 1))
 have b:=bin H a M (j:=I a+j) (by omega) pa j2 (j3.elim (fun e=>by rwa [show I a+j=J a by omega]) .inr)
 --> b : (ga (↑a) m (I a + j) + (ZZ ↑a + zp (↑a) m) / r a) * P (↑a) (r a) ≤ kk (↑a) (r a)
 have g:=mul_le_mul_of_nonneg_right (gml a m (I a) _ j j1 (by omega)) (Pp H a (r a)).le
 --> g : gm (↑a) m (I a) (J a - I a) * P (↑a) (r a) ≤ ga (↑a) m (I a + j) * P (↑a) (r a)
 have mi(w:ℝ):min (w*pl a (J a)) (w*ph a (I a))≤w*P a (r a):=(le_total 0 w).elim (fun h=>min_le_of_left_le (mul_le_mul_of_nonneg_left lo h)) fun h=>min_le_of_right_le (mul_le_mul_of_nonpos_left (hi a) h)
 refine (mi _).trans ?_
 --> ⊢ (… + w) * P (↑a) (r a) ≤ …
 rw [add_div] at b
 --> b : (ga (↑a) m (I a + j) + (ZZ ↑a / r a + zp (↑a) m / r a)) * P (↑a) (r a) ≤ kk (↑a) (r a)
 linarith [mul_le_mul_of_nonneg_left U S0]
lemma cover (r:Fin 5→ℝ) (p:∀a,0<r a) (u v w e:ℝ) (w0:0≤w) (e0:0≤e) (e1:e≤1) (E:∀a,r a^2*1000000000000=(u-NX a)^2+(v-NY a)^2+w^2+e):Good r:=by
 have lf(x y z h) (A:In u x h) (B:In v y h) (C:In w z h) (L:leaf x y z h=0):Good r:=by
  have io(c:Prop) [Decidable c]:(if c then 0 else 1)=0↔c:=by simp
  simp only [leaf,io,Finset.sum_range,Finset.sum_eq_zero_iff,Finset.mem_univ,true_imp_iff] at L
  refine box H r p _ _ _ L.1 L.2.2 fun a=>?_
  --> a : Fin 5  ⊢ (long)
  obtain ⟨_,a1,a2,a3,a4,a5⟩:=L.2.1 a
  --> left✝ : find (dh x h (NX ↑a) + dh y h (NY ↑a) + dh z h 0) 13 0 4096 - find (dl x h (NX ↑a) + dl y h (NY ↑a) + dl z h 0) 13 0 4096 < 128
  --> a1 : find (dl x h (NX ↑a) + dl y h (NY ↑a) + dl z h 0) 13 0 4096 ≤ find (dh x h (NX ↑a) + dh y h (NY ↑a) + dh z h 0) 13 0 4096
  --> a2 : find (dh x h (NX ↑a) + dh y h (NY ↑a) + dh z h 0) 13 0 4096 ≤ 8000
  --> a3 : ed (find (dl x h (NX ↑a) + dl y h (NY ↑a) + dl z h 0) 13 0 4096) ^ 2 ≤ dl x h (NX ↑a) + dl y h (NY ↑a) + dl z h 0
  --> a4 : find (dh x h (NX ↑a) + dh y h (NY ↑a) + dh z h 0) 13 0 4096 = 8000 ∨ dh x h (NX ↑a) + dh y h (NY ↑a) + dh z h 0 < ed (find (dh x h (NX ↑a) + dh y h (NY ↑a) + dh z h 0) 13 0 4096 + 1) ^ 2
  --> a5 : 40 ≤ find (dl x h (NX ↑a) + dl y h (NY ↑a) + dl z h 0) 13 0 4096 ∨ ZZ ↑a * (∑ i, ph (↑i) (find (dl x h (NX ↑i) + dl y h (NY ↑i) + dl z h 0) 13 0 4096) - ph (↑a) (find (dl x h (NX ↑a) + dl y h (NY ↑a) + dl z h 0) 13 0 4096)) ≤ zp (↑a) 1 * pl (↑a) (find (dh x h (NX ↑a) + dh y h (NY ↑a) + dh z h 0) 13 0 4096)
  --> ⊢ (long)
  clear L
  obtain ⟨_,_⟩:=dlh A (NX a);obtain ⟨_,_⟩:=dlh B (NY a);obtain ⟨c,d⟩:=dlh C 0
  --> left✝¹ : ↑(dl x h (NX ↑a)) ≤ (u - ↑(NX ↑a)) ^ 2;  right✝¹ : (u - ↑(NX ↑a)) ^ 2 ≤ ↑(dh x h (NX ↑a))
  --> left✝ : ↑(dl y h (NY ↑a)) ≤ (v - ↑(NY ↑a)) ^ 2;  right✝ : (v - ↑(NY ↑a)) ^ 2 ≤ ↑(dh y h (NY ↑a))
  --> c : ↑(dl z h 0) ≤ (w - ↑0) ^ 2;  d : (w - ↑0) ^ 2 ≤ ↑(dh z h 0)  ⊢ (long)
  simp only [Nat.cast_zero,sub_zero] at c d
  --> c : ↑(dl z h 0) ≤ w ^ 2;  d : w ^ 2 ≤ ↑(dh z h 0)  ⊢ (long)
  refine ⟨a1,a2,?_,a4.imp id fun k=>?_,a5⟩
  --> ⊢ rad (find (dl x h (NX ↑a) + dl y h (NY ↑a) + dl z h 0) 13 0 4096) ≤ r a
  · have k:=(Nat.cast_le (α:=ℝ)).2 a3;push_cast at k
    --> k : ↑(ed (find (dl x h (NX ↑a) + dl y h (NY ↑a) + dl z h 0) 13 0 4096)) ^ 2 ≤ ↑(dl x h (NX ↑a)) + ↑(dl y h (NY ↑a)) + ↑(dl z h 0)
    rw [←sq_le_sq₀ (rad0 _) (p a).le,rad];/-> ⊢ (↑(ed (find (dl x h (NX ↑a) + dl y h (NY ↑a) + dl z h 0) 13 0 4096)) / 1000000) ^ 2 ≤ r a ^ 2 -/ linarith [E a]
  --> k : dh x h (NX ↑a) + dh y h (NY ↑a) + dh z h 0 < ed (find (dh x h (NX ↑a) + dh y h (NY ↑a) + dh z h 0) 13 0 4096 + 1) ^ 2
  --> ⊢ r a ≤ rad (find (dh x h (NX ↑a) + dh y h (NY ↑a) + dh z h 0) 13 0 4096 + 1)
  · have k:=(Nat.cast_le (α:=ℝ)).2 (Nat.add_one_le_of_lt k);push_cast at k
    --> k : ↑(dh x h (NX ↑a)) + ↑(dh y h (NY ↑a)) + ↑(dh z h 0) + 1 ≤ ↑(ed …) ^ 2
    rw [←sq_le_sq₀ (p a).le (rad0 _),rad];/-> ⊢ r a ^ 2 ≤ (↑(ed (find (dh x h (NX ↑a) + dh y h (NY ↑a) + dh z h 0) 13 0 4096 + 1)) / 1000000) ^ 2 -/ linarith [E a]
 have sp{u x n} (h:In u x (2^(n+1))):∃i<2,In u (x+i*2^n) (2^n):=by
  unfold In at *;push_cast at *;rw [pow_succ] at h
  --> lf : ∀ (x y z h : ℕ), ↑x ≤ u✝ ∧ u✝ ≤ ↑x + ↑h → ↑y ≤ v ∧ v ≤ ↑y + ↑h → ↑z ≤ w ∧ w ≤ ↑z + ↑h → leaf x y z h = 0 → Good r
  --> h : ↑x ≤ u ∧ u ≤ ↑x + 2 ^ n * 2  ⊢ ∃ i < 2, ↑x + ↑i * 2 ^ n ≤ u ∧ u ≤ ↑x + ↑i * 2 ^ n + 2 ^ n
  rcases le_total u (x+2^n) with k|k
  --> k : u ≤ ↑x + 2 ^ n
  exact ⟨0,by simp,by simp [h.1,k]⟩
  --> k : ↑x + 2 ^ n ≤ u
  exact ⟨1,by simp,by simp [k];/-> ⊢ u ≤ ↑x + 2 ^ n + 2 ^ n -/ linarith [h.2]⟩
 have tr(n):∀x y z,In u x (2^n)→In v y (2^n)→In w z (2^n)→tree n x y z=0→Good r:=by
  induction n with
  --> ⊢ ∀ (x y z : ℕ), In u x (2 ^ 0) → In v y (2 ^ 0) → In w z (2 ^ 0) → tree 0 x y z = 0 → Good r
  | zero=>intro x y z _ _ _ t;rw [tree] at t;/-> x y z : ℕ;  a✝² : In u x (2 ^ 0);  a✝¹ : In v y (2 ^ 0);  a✝ : In w z (2 ^ 0);  t : (if 0 = 0 then 1 + orb (99 + x) else if leaf x y z (2 ^ 0) = 0 then 0 else ∑ i ∈ Finset.range 2, ∑ j ∈ Finset.range 2, ∑ k ∈ Finset.range 2, tree (0 - 1) (x + i * 2 ^ (0 - 1)) (y + j * 2 ^ (0 - 1)) (z + k * 2 ^ (0 - 1))) = 0 -/ simp at t
  | succ n I=>
   --> I : ∀ (x y z : ℕ), In u x (2 ^ n) → In v y (2 ^ n) → In w z (2 ^ n) → tree n x y z = 0 → Good r
   --> ⊢ ∀ (x y z : ℕ), In u x (2 ^ (n + 1)) → In v y (2 ^ (n + 1)) → In w z (2 ^ (n + 1)) → tree (n + 1) x y z = 0 → Good r
   intro x y z A B C t
   --> x y z : ℕ;  A : In u x (2 ^ (n + 1));  B : In v y (2 ^ (n + 1));  C : In w z (2 ^ (n + 1))
   --> t : tree (n + 1) x y z = 0
   by_cases l:leaf x y z (2^(n+1))=0
   --> l : leaf x y z (2 ^ (n + 1)) = 0
   exact lf _ _ _ _ A B C l
   --> l : ¬leaf x y z (2 ^ (n + 1)) = 0
   rw [tree] at t
   --> t : (if n + 1 = 0 then 1 + orb (99 + x) else if leaf x y z (2 ^ (n + 1)) = 0 then 0 else ∑ i ∈ Finset.range 2, ∑ j ∈ Finset.range 2, ∑ k ∈ Finset.range 2, tree (n + 1 - 1) (x + i * 2 ^ (n + 1 - 1)) (y + j * 2 ^ (n + 1 - 1)) (z + k * 2 ^ (n + 1 - 1))) = 0
   simp only [Nat.add_one_ne_zero,l,if_false,dite_false,Finset.sum_eq_zero_iff,Finset.mem_range,Nat.add_sub_cancel] at t
   --> t : ∀ i < 2, ∀ i_1 < 2, ∀ i_2 < 2, tree n (x + i * 2 ^ n) (y + i_1 * 2 ^ n) (z + i_2 * 2 ^ n) = 0
   obtain ⟨i,a,A⟩:=sp A;obtain ⟨j,b,B⟩:=sp B;obtain ⟨k,c,C⟩:=sp C
   --> i : ℕ;  a : i < 2;  A : In u (x + i * 2 ^ n) (2 ^ n);  j : ℕ;  b : j < 2
   --> B : In v (y + j * 2 ^ n) (2 ^ n);  k : ℕ;  c : k < 2;  C : In w (z + k * 2 ^ n) (2 ^ n)
   exact I _ _ _ A B C (t i a j b k c)
 by_cases f:∀a,150≤ r a
 --> f : ∀ (a : Fin 5), 150 ≤ r a
 · refine box H r p (fun _=>8000) (fun _=>8000) 95 (by simp) (Finset.sum_nonneg fun a _=>?_) fun a=>by simp [H.r.trans (f a)]
   --> a : Fin 5;  x✝ : a ∈ Finset.univ
   --> ⊢ 0 ≤ have w := gm (↑a) (if 8000 < 40 then 1 else 0) 8000 (8000 - 8000) + zz (↑a) 8000 + (∑ b, (ul 95 (↑b) 8000 - zz (↑b) 8000) - se 95); min (w * pl (↑a) 8000) (w * ph (↑a) 8000)
   have k:=H.f a a.2
   --> k : 0 ≤ ga (↑a) 0 8000 + zz (↑a) 8000 + (∑ b ∈ Finset.range 5, (ul 95 b 8000 - zz b 8000) - se 95)
   rw [Finset.sum_range] at k
   --> k : 0 ≤ ga (↑a) 0 8000 + zz (↑a) 8000 + (∑ i, (ul 95 (↑i) 8000 - zz (↑i) 8000) - se 95)
   rw [show gm a (if 8000<40 then 1 else 0) 8000 (8000-8000)=ga a 0 8000 by rw [gm];/-> ⊢ (if 8000 - 8000 = 0 then ga (↑a) (if 8000 < 40 then 1 else 0) 8000 else min (gm (↑a) (if 8000 < 40 then 1 else 0) 8000 (8000 - 8000 - 1)) (ga (↑a) (if 8000 < 40 then 1 else 0) (min (8000 + (8000 - 8000)) 8000))) = ga (↑a) 0 8000 -/ simp]
   --> ⊢ 0 ≤ have w := ga (↑a) 0 8000 + zz (↑a) 8000 + …; …
   exact le_min (mul_nonneg k (by norm_num [pl])) (mul_nonneg k (Pp H a _).le)
 --> f : ¬∀ (a : Fin 5), 150 ≤ r a
 push Not at f
 --> f : ∃ a, r a < 150
 obtain ⟨a,f⟩:=f
 --> a : Fin 5;  f : r a < 150
 have q:r a^2<150^2:=by gcongr;/-> ⊢ 0 ≤ r a -/ exact (p a).le
 have ab(t:ℝ) (h:t^2<150000000^2):=abs_lt_of_sq_lt_sq' h (by norm_num)
 --> ab : ∀ (t : ℝ), t ^ 2 < 150000000 ^ 2 → -150000000 < t ∧ t < 150000000
 have:=E a;have:=sq_nonneg w;have:=sq_nonneg (u-NX a);have:=sq_nonneg (v-NY a)
 --> this✝² : r a ^ 2 * 1000000000000 = (u - ↑(NX ↑a)) ^ 2 + (v - ↑(NY ↑a)) ^ 2 + w ^ 2 + e
 --> this✝¹ : 0 ≤ w ^ 2;  this✝ : 0 ≤ (u - ↑(NX ↑a)) ^ 2;  this : 0 ≤ (v - ↑(NY ↑a)) ^ 2
 obtain ⟨_,_⟩:=ab w (by linarith);obtain ⟨_,_⟩:=ab (u-NX a) (by linarith);obtain ⟨_,_⟩:=ab (v-NY a) (by linarith)
 --> left✝² : -150000000 < w;  right✝² : w < 150000000;  left✝¹ : -150000000 < u - ↑(NX ↑a)
 --> right✝¹ : u - ↑(NX ↑a) < 150000000;  left✝ : -150000000 < v - ↑(NY ↑a)
 --> right✝ : v - ↑(NY ↑a) < 150000000
 have n:190000000≤NX a∧NX a≤210000000∧190000000≤NY a∧NY a≤210000000:=by unfold NX NY;split_ifs <;> simp
 rify at n
 --> n : 190000000 ≤ ↑(NX ↑a) ∧ ↑(NX ↑a) ≤ 210000000 ∧ 190000000 ≤ ↑(NY ↑a) ∧ ↑(NY ↑a) ≤ 210000000
 obtain ⟨_,_,_,_⟩:=n
 --> left✝² : 190000000 ≤ ↑(NX ↑a);  left✝¹ : ↑(NX ↑a) ≤ 210000000;  left✝ : 190000000 ≤ ↑(NY ↑a)
 --> right✝ : ↑(NY ↑a) ≤ 210000000
 have fl(u:ℝ) (n:ℕ) (a:0≤u) (b:u/2097152<n):∃i<n,In u (i*2097152) (2^21):=by
  have z:0≤u/2097152:=by positivity
  refine ⟨_,(Nat.floor_lt z).2 b,?_,?_⟩ <;> push_cast <;> linarith only [Nat.floor_le z,Nat.lt_floor_add_one (u/2097152)]
 obtain ⟨i,_,A⟩:=fl u 192 (by linarith) (by push_cast;/-> ⊢ u / 2097152 < 192 -/ linarith)
 --> i : ℕ;  left✝ : i < 192;  A : In u (i * 2097152) (2 ^ 21)
 obtain ⟨j,_,B⟩:=fl v 192 (by linarith) (by push_cast;/-> ⊢ v / 2097152 < 192 -/ linarith)
 --> j : ℕ;  left✝ : j < 192;  B : In v (j * 2097152) (2 ^ 21)
 obtain ⟨k,c,C⟩:=fl w 96 w0 (by push_cast;/-> ⊢ w / 2097152 < 96 -/ linarith)
 --> k : ℕ;  c : k < 96;  C : In w (k * 2097152) (2 ^ 21)
 have t:=H.t (i%32+j%32*32) (by omega) (i/32) (by omega) (j/32) (by omega) k c
 --> t : tree 21 ((32 * (i / 32) + (i % 32 + j % 32 * 32) % 32) * 2097152) ((32 * (j / 32) + (i % 32 + j % 32 * 32) / 32) * 2097152) (k * 2097152) = 0
 rw [show 32*(i/32)+(i%32+j%32*32)%32=i by omega,show 32*(j/32)+(i%32+j%32*32)/32=j by omega] at t
 --> t : tree 21 (i * 2097152) (j * 2097152) (k * 2097152) = 0
 exact tr _ _ _ _ A B C t
lemma good {e} (p:0<e) (q:e<1e-12) (x):Good (rho e x):=by
 refine cover H _ (rp p x) ((x 0+200)*1000000) ((x 1+200)*1000000) |x 2*1000000| (e*1000000000000) (abs_nonneg _) (by positivity) (by linarith) fun a=>?_
 --> a : Fin 5
 --> ⊢ rho e x a ^ 2 * 1000000000000 = ((x.ofLp 0 + 200) * 1000000 - ↑(NX ↑a)) ^ 2 + ((x.ofLp 1 + 200) * 1000000 - ↑(NY ↑a)) ^ 2 + |x.ofLp 2 * 1000000| ^ 2 + e * 1000000000000
 rw [r2 p,ns,sq_abs];simp [Fin.sum_univ_three,R,RR];/-> ⊢ ((x.ofLp 0 - (↑(NX ↑a) / 1000000 - 200)) ^ 2 + (x.ofLp 1 - (↑(NY ↑a) / 1000000 - 200)) ^ 2 + x.ofLp 2 ^ 2 + e) * 1000000000000 = … + (x.ofLp 2 * 1000000) ^ 2 + e * 1000000000000 -/ ring
lemma ons (x:X) (n:∀i j,i≠j→x i≠x j) (l:Fin 20→ℕ) (L:∀i,l i<96):∑i,(∑a:Fin 5,UU a (l i) (‖x i-R a‖^2)-se (l i))+20*en-dd/2≤∑i,(∑j,1/‖x i-x j‖)/2:=by
 have s (i):=H.s _ (L i)
 --> s : ∀ (i : Fin 20), 0 < sw (l i)
 have q(a:Fin 5) (i:Fin 10):=(H.q a a.2 i i.2).2
 --> q : ∀ (a : Fin 5) (i : Fin 10), 0 < sk ↑a ↑i
 have h:=Kpsd (ι:=Fin 20⊕Fin 5×Fin 10) (Sum.elim (fun i=>sw (l i)) fun m=>sk m.1 m.2) (Sum.elim (fun _=> -1) fun m=>qq m.1 m.2) (Sum.elim x fun m=>R m.1) (by rintro (i|m);exact s i;/-> m : Fin 5 × Fin 10  ⊢ 0 < Sum.elim (fun i => sw (l i)) (fun m => sk ↑m.1 ↑m.2) (Sum.inr m) -/ exact q _ _)
 --> h : 0 ≤ ∑ i, ∑ j, Sum.elim (fun x => -1) (fun m => qq ↑m.1 ↑m.2) i * Sum.elim (fun x => -1) (fun m => qq ↑m.1 ↑m.2) j * K (Sum.elim (fun i => sw (l i)) (fun m => sk ↑m.1 ↑m.2) i + Sum.elim (fun i => sw (l i)) (fun m => sk ↑m.1 ↑m.2) j) (Sum.elim x (fun m => R m.1) i) (Sum.elim x (fun m => R m.1) j)
 simp only [Fintype.sum_sum_type,Sum.elim_inl,Sum.elim_inr,Finset.sum_add_distrib] at h
 --> h : 0 ≤ ∑ a₁, ∑ a₁_1, -1 * -1 * K (sw (l a₁) + sw (l a₁_1)) (x a₁) (x a₁_1) + ∑ a₂, ∑ a₁, qq ↑a₂.1 ↑a₂.2 * -1 * K (sk ↑a₂.1 ↑a₂.2 + sw (l a₁)) (R a₂.1) (x a₁) + (∑ a₁, ∑ a₂, -1 * qq ↑a₂.1 ↑a₂.2 * K (sw (l a₁) + sk ↑a₂.1 ↑a₂.2) (x a₁) (R a₂.1) + ∑ a₂, ∑ a₂_1, qq ↑a₂.1 ↑a₂.2 * qq ↑a₂_1.1 ↑a₂_1.2 * K (sk ↑a₂.1 ↑a₂.2 + sk ↑a₂_1.1 ↑a₂_1.2) (R a₂.1) (R a₂_1.1))
 rw [Finset.sum_comm (γ:=Fin 5×Fin 10) (α:=Fin 20)] at h
 --> h : 0 ≤ … + ∑ y, ∑ x_1, qq ↑x_1.1 ↑x_1.2 * -1 * K (sk ↑x_1.1 ↑x_1.2 + sw (l y)) (R x_1.1) (x y) + …
 simp only [neg_mul,mul_neg,one_mul,mul_one,neg_neg,Finset.sum_neg_distrib,Fintype.sum_prod_type,add_comm (sk _ _) (sw _),Ks _ (R _) (x _),KF (add_pos (s _) (q _ _))] at h
 --> h : 0 ≤ ∑ x_1, ∑ x_2, K (sw (l x_1) + sw (l x_2)) (x x_1) (x x_2) + -∑ x_1, ∑ x_2, ∑ x_3, qq ↑x_2 ↑x_3 * FF (sw (l x_1) + sk ↑x_2 ↑x_3) (‖x x_1 - R x_2‖ ^ 2) + (-∑ x_1, ∑ x_2, ∑ x_3, qq ↑x_2 ↑x_3 * FF (sw (l x_1) + sk ↑x_2 ↑x_3) (‖x x_1 - R x_2‖ ^ 2) + ∑ x, ∑ x_1, ∑ x_2, ∑ x_3, qq ↑x ↑x_1 * qq ↑x_2 ↑x_3 * K (sk ↑x ↑x_1 + sk ↑x_2 ↑x_3) (R x) (R x_2))
 have d:dd=∑a:Fin 5,∑i:Fin 10,∑b:Fin 5,∑j:Fin 10,qq a i*qq b j*K (sk a i+sk b j) (R a) (R b):=by simp only [dd,Finset.sum_range,KF (add_pos (q _ _) (q _ _)),ns,R]
 have k:∑i,∑j,K (sw (l i)+sw (l j)) (x i) (x j)≤∑i,∑j,(1/‖x i-x j‖+if i=j then FF (sw (l i)+sw (l i)) 0 else 0):=by
  gcongr with i _ j _
  --> i : Fin 20;  a✝¹ : i ∈ Finset.univ;  j : Fin 20;  a✝ : j ∈ Finset.univ
  --> ⊢ K (sw (l i) + sw (l j)) (x i) (x j) ≤ 1 / ‖x i - x j‖ + if i = j then FF (sw (l i) + sw (l i)) 0 else 0
  split_ifs with e
  --> e : i = j  ⊢ K (sw (l i) + sw (l j)) (x i) (x j) ≤ 1 / ‖x i - x j‖ + FF (sw (l i) + sw (l i)) 0
  simp [e,KF (add_pos (s j) (s j))]
  --> e : ¬i = j  ⊢ K (sw (l i) + sw (l j)) (x i) (x j) ≤ 1 / ‖x i - x j‖ + 0
  simpa using Kle (add_pos (s i) (s j)).le (n i j e)
 simp only [Finset.sum_add_distrib,Finset.sum_ite_eq,Finset.mem_univ,if_true] at k
 --> k : … ≤ ∑ x_1, ∑ x_2, 1 / ‖x x_1 - x x_2‖ + ∑ x, FF (sw (l x) + sw (l x)) 0
 simp only [UU,se,Finset.sum_range,Finset.sum_add_distrib,Finset.sum_sub_distrib,←Finset.sum_div,Fin.sum_const,nsmul_eq_mul]
 --> ⊢ ∑ x_1, ∑ a, ∑ i, qq ↑a ↑i * FF (sw (l x_1) + sk ↑a ↑i) (‖x x_1 - R a‖ ^ 2) - ((∑ i, FF (sw (l i) + sw (l i)) 0) / 2 + ↑20 * en) + 20 * en - dd / 2 ≤ (∑ i, ∑ j, 1 / ‖x i - x j‖) / 2
 push_cast;/-> ⊢ … - (… + 20 * en) + 20 * en - dd / 2 ≤ (∑ i, ∑ j, 1 / ‖x i - x j‖) / 2 -/ linarith
end
lemma ci {f v:X→ℝ} (s:Sm f) (c:HasCompactSupport f) (h:Continuous v):Integrable fun x=>v x*f x^2:=by
 simp only [sq,←mul_assoc];/-> ⊢ Integrable (fun x => v x * f x * f x) volume -/ exact ((h.mul s.continuous).mul s.continuous).integrable_of_hasCompactSupport c.mul_left
lemma di {f} (s:Sm f) (c:HasCompactSupport f) (v):HI (fun x=>fderiv ℝ f x v) 0:=by
 have i:Integrable fun x=>fderiv ℝ f x v:=((sc s).clm_apply continuous_const).integrable_of_hasCompactSupport (c.fderiv_apply ℝ v)
 refine ⟨i,?_⟩
 --> ⊢ ∫ (x : X), (fun x => (fderiv ℝ f x) v) x = 0
 have h:=integral_mul_fderiv_eq_neg_fderiv_mul_of_integrable (μ:=volume) (f:=fun _:X=>(1:ℝ)) (g:=f) (v:=v) (by simp) (by simpa using i) (by simpa using s.continuous.integrable_of_hasCompactSupport c) (by simp) (fun x _=>sd s x)
 --> h : ∫ (x : X), 1 * (fderiv ℝ f x) v = -∫ (x : X), (fderiv ℝ (fun x => 1) x) v * f x
 simpa using h
lemma dP (a n r):HasDerivAt (PP a n) (-PP a (n+1) r) r:=by
 unfold PP;rw [←Finset.sum_neg_distrib]
 --> ⊢ HasDerivAt (fun r => ∑ i ∈ Finset.range 16, co a i * ze a i ^ n * rexp (-ze a i * r)) (∑ x ∈ Finset.range 16, -(co a x * ze a x ^ (n + 1) * rexp (-ze a x * r))) r
 exact HasDerivAt.fun_sum fun i _=>((((hasDerivAt_id' r).const_mul _).exp).const_mul _).congr_deriv (by ring)
lemma fld (H:LF) {e} (p:0<e):∃g d:Fin 3→Space→ℝ,(∀k,ContDiff ℝ (⊤:ℕ∞) (g k))∧(∀k x,HasDerivAt (fun t:ℝ=>g k (x+t•EuclideanSpace.single k 1)) (d k x) 0)∧∀x,(∑a:Fin 5,kk a (rho e x a))/(∑a:Fin 5,P a (rho e x a))≤ -∑k,(d k x+g k x^2)/2:=by
 let F(x):=∑a:Fin 5,P a (rho e x a)
 let A(k:Fin 3) (x:Space):=∑a:Fin 5,PP a 1 (rho e x a)*(x k-R a k)/rho e x a
 let B(k:Fin 3) (x:Space):=∑a:Fin 5,(PP a 1 (rho e x a)/rho e x a-(PP a 2 (rho e x a)/rho e x a^2+PP a 1 (rho e x a)/rho e x a^3)*(x k-R a k)^2)
 have Fp(x):0<F x:=Finset.sum_pos (fun a _=>Pp H a _) Finset.univ_nonempty
 have rs(a):ContDiff ℝ (⊤:ℕ∞) fun x=>rho e x a:=(((contDiff_id.sub contDiff_const).norm_sq ℝ).add contDiff_const).sqrt fun x=>by positivity
 have ps(a n):ContDiff ℝ (⊤:ℕ∞) (PP a n):=by unfold PP;/-> ⊢ ContDiff ℝ ↑⊤ fun r => ∑ i ∈ Finset.range 16, co a i * ze a i ^ n * rexp (-ze a i * r) -/ fun_prop
 refine ⟨fun k x=> -(A k x/F x),fun k x=> -(B k x/F x+(A k x/F x)^2),fun k=>ContDiff.neg ?_,fun k x=>HasDerivAt.fun_neg ?_,fun x=>?_⟩
 --> k : Fin 3  ⊢ ContDiff ℝ ↑⊤ fun x => A k x / F x
 · exact (ContDiff.sum fun a _=>(((ps _ 1).comp (rs a)).mul (by fun_prop)).div (rs a) fun x=>(rp p x a).ne').div (ContDiff.sum fun a _=>((ps _ 0).comp (rs a)).add contDiff_const) fun x=>(Fp x).ne'
 --> k : Fin 3;  x : Space
 --> ⊢ HasDerivAt (fun t => A k (x + t • EuclideanSpace.single k 1) / F (x + t • EuclideanSpace.single k 1)) (B k x / F x + (A k x / F x) ^ 2) 0
 · have dr(a):HasDerivAt (fun t:ℝ=>rho e (x+t•EuclideanSpace.single k 1) a) ((x k-R a k)/rho e x a) 0:=(((dn x (R a) k).add_const e).sqrt (by positivity)).congr_deriv (by simp [rho,mul_div_mul_left])
   have dp(a:Fin 5) (n):=(dP a n _).comp 0 (dr a)
   --> dp : ∀ (a : Fin 5) (n : ℕ), HasDerivAt (PP (↑a) n ∘ fun t => rho e (x + t • EuclideanSpace.single k 1) a) (-PP (↑a) (n + 1) (rho e (x + 0 • EuclideanSpace.single k 1) a) * ((x.ofLp k - (R a).ofLp k) / rho e x a)) 0
   have dx:HasDerivAt (fun t:ℝ=>(x+t•EuclideanSpace.single k 1:Space) k) 1 0:=by simpa using (hasDerivAt_id' (0:ℝ)).const_add (x k)
   have dF:HasDerivAt (fun t:ℝ=>F (x+t•EuclideanSpace.single k 1)) (-A k x) 0:=by
    simp only [A,←Finset.sum_neg_distrib]
    --> ⊢ HasDerivAt … (∑ x_1, -(PP (↑x_1) 1 (rho e x x_1) * (x.ofLp k - (R x_1).ofLp k) / rho e x x_1)) 0
    exact HasDerivAt.fun_sum fun a _=>((dp a 0).add_const _).congr_deriv (by simp;/-> a : Fin 5;  x✝ : a ∈ Finset.univ  ⊢ PP (↑a) 1 (rho e x a) * ((x.ofLp k - (R a).ofLp k) / rho e x a) = PP (↑a) 1 (rho e x a) * (x.ofLp k - (R a).ofLp k) / rho e x a -/ ring)
   have dA:HasDerivAt (fun t:ℝ=>A k (x+t•EuclideanSpace.single k 1)) (B k x) 0:=HasDerivAt.fun_sum fun a _=>(((dp a 1).fun_mul (dx.sub_const (R a k))).fun_div (dr a) (rp p _ a).ne').congr_deriv (by have:=rp p x a;simp;field_simp;/-> a : Fin 5;  x✝ : a ∈ Finset.univ;  this : 0 < rho e x a  ⊢ rho e x a * (-(PP (↑a) 2 (rho e x a) * (x.ofLp k - (R a).ofLp k) ^ 2) + rho e x a * PP (↑a) 1 (rho e x a)) - (x.ofLp k - (R a).ofLp k) ^ 2 * PP (↑a) 1 (rho e x a) = rho e x a ^ 2 * PP (↑a) 1 (rho e x a) - (x.ofLp k - (R a).ofLp k) ^ 2 * (PP (↑a) 2 (rho e x a) * rho e x a + PP (↑a) 1 (rho e x a)) -/ ring)
   exact (dA.fun_div dF (Fp _).ne').congr_deriv (by have:=Fp x;simp only [zero_smul,add_zero];field_simp;/-> this : 0 < F x  ⊢ B k x * F x - -A k x ^ 2 = B k x * F x + A k x ^ 2 -/ ring)
 --> x : Space
 --> ⊢ … ≤ -∑ k, ((fun k x => -(B k x / F x + (A k x / F x) ^ 2)) k x + (fun k x => -(A k x / F x)) k x ^ 2) / 2
 · simp only [neg_sq,neg_add,neg_add_cancel_right,neg_div,Finset.sum_neg_distrib,neg_neg,←Finset.sum_div];rw [div_right_comm]
   --> ⊢ (∑ a, kk (↑a) (rho e x a)) / ∑ a, P (↑a) (rho e x a) ≤ (∑ i, B i x) / 2 / F x
   refine div_le_div_of_nonneg_right ?_ (Fp x).le
   --> ⊢ ∑ a, kk (↑a) (rho e x a) ≤ (∑ i, B i x) / 2
   simp only [B];rw [Finset.sum_comm,Finset.sum_div];refine Finset.sum_le_sum fun a _=>?_
   --> a : Fin 5;  x✝ : a ∈ Finset.univ
   --> ⊢ kk (↑a) (rho e x a) ≤ (∑ x_1, (PP (↑a) 1 (rho e x a) / rho e x a - (PP (↑a) 2 (rho e x a) / rho e x a ^ 2 + PP (↑a) 1 (rho e x a) / rho e x a ^ 3) * (x.ofLp x_1 - (R a).ofLp x_1) ^ 2)) / 2
   rw [Finset.sum_sub_distrib,←Finset.mul_sum,←ns,eq_sub_of_add_eq (r2 p x a).symm]
   --> ⊢ kk (↑a) (rho e x a) ≤ (∑ x_1, PP (↑a) 1 (rho e x a) / rho e x a - … * (rho e x a ^ 2 - e)) / 2
   have q:=rp p x a
   --> q : 0 < rho e x a
   generalize rho e x a=r at q
   --> r : ℝ;  q : 0 < r
   --> ⊢ kk (↑a) r ≤ (∑ x, PP (↑a) 1 r / r - (PP (↑a) 2 r / r ^ 2 + PP (↑a) 1 r / r ^ 3) * (r ^ 2 - e)) / 2
   simp [kk];field_simp
   --> ⊢ PP (↑a) 1 r * r ^ 2 * 2 ≤ PP (↑a) 1 r * r ^ 2 * 3 - (r * PP (↑a) 2 r + PP (↑a) 1 r) * (r ^ 2 - e) + r ^ 3 * PP (↑a) 2 r
   nlinarith [mul_nonneg (PP0 H a 1 r) p.le,mul_nonneg (PP0 H a 2 r) (mul_pos p q).le]
lemma dist0:∀ᵐ x:X,∀i j,i≠j→x i≠x j:=by
 simp only [ae_all_iff];intro i j n
 --> i j : Fin 20;  n : i ≠ j  ⊢ ∀ᵐ (a : X), a i ≠ a j
 let L:X→ₗ[ℝ]Space:=LinearMap.proj (R:=ℝ) (φ:=fun _=>Space) i-LinearMap.proj j
 have h:=Measure.addHaar_submodule volume L.ker (fun h=>by
  --> h : L.ker = ⊤  ⊢ False
  have k:ee i 0∈L.ker:=by rw [h];/-> ⊢ ee i 0 ∈ ⊤ -/ trivial
  simp [L,ee,n.symm] at k)
 --> h : volume ↑L.ker = 0
 filter_upwards [measure_eq_zero_iff_ae_notMem.1 h] with x k
 --> x : X;  k : x ∉ ↑L.ker  ⊢ x i ≠ x j
 simpa [L,sub_eq_zero] using k
lemma low (U:UF) (H:LF):LB (20*en-dd/2+nr):=by
 rintro f ⟨s,c,-,n⟩
 --> f : (Fin 20 → Space) → ℝ;  s : ContDiff ℝ (↑⊤) f;  c : HasCompactSupport f
 --> n : ∫ (x : Fin 20 → Space), f x ^ 2 = 1  ⊢ 20 * en - dd / 2 + nr ≤ particles.energy f
 have N:HI (fun x=>f x^2) 1:=⟨.of_integral_ne_zero (by simp [n]),n⟩
 have it:Integrable (T f):=integrable_finset_sum _ fun i _=>integrable_finset_sum _ fun k _=>by
  --> i : Fin 20;  x✝¹ : i ∈ Finset.univ;  k : Fin 3;  x✝ : k ∈ Finset.univ
  --> ⊢ Integrable (fun a => (fderiv ℝ f a) (ee i k) ^ 2 / 2) volume
  have:=sc s
  --> this : Continuous (fderiv ℝ f)
  simp only [sq];/-> ⊢ Integrable (fun a => (fderiv ℝ f a) (ee i k) * (fderiv ℝ f a) (ee i k) / 2) volume -/ exact (Continuous.integrable_of_hasCompactSupport (by fun_prop) (c.fderiv_apply ℝ _).mul_left).div_const 2
 have E:HI (fun x=>T f x+V x*f x^2) (particles.energy f):=⟨it.add (loc U (WV U) s c),(ener f).symm⟩
 have ia(i a):Integrable fun x:X=>1/‖x i-R a‖*f x^2:=loc U (by simpa only [mul_comm] using (Wa U i a).1) s c
 have ib{e} (p:0<e) (i a):Integrable fun x:X=>1/rho e (x i) a*f x^2:=ci s c (continuous_const.div (by unfold rho;fun_prop) fun x=>(rp p _ _).ne')
 let er(e i a):=(∫x:X,1/‖x i-R a‖*f x^2)-∫x:X,1/rho e (x i) a*f x^2
 have li(i a):Tendsto (fun e=>er e i a) (𝓝[>] 0) (𝓝 0):=by
  have ne:∀ᵐ x:X,0<‖x i-R a‖:=(Measure.ae_eval_ne (fun _:Fin 20=>(volume:Measure Space)) i (R a)).mono fun x h=>norm_pos_iff.2 (sub_ne_zero.2 h)
  have t:Tendsto (fun e=>∫x:X,1/rho e (x i) a*f x^2) (𝓝[>] 0) (𝓝 (∫x:X,1/‖x i-R a‖*f x^2)):=by
   refine tendsto_integral_filter_of_dominated_convergence _ ?_ ?_ (ia i a) ?_
   --> ⊢ ∀ᶠ (n : ℝ) in 𝓝[>] 0, AEStronglyMeasurable (fun x => 1 / rho n (x i) a * f x ^ 2) volume
   · filter_upwards [self_mem_nhdsWithin] with e p using (ib p i a).1
   --> ⊢ ∀ᶠ (n : ℝ) in 𝓝[>] 0, ∀ᵐ (a_1 : X), ‖1 / rho n (a_1 i) a * f a_1 ^ 2‖ ≤ 1 / ‖a_1 i - R a‖ * f a_1 ^ 2
   · filter_upwards [self_mem_nhdsWithin] with e (p:0<e)
     --> e : ℝ;  p : 0 < e  ⊢ ∀ᵐ (a_1 : X), ‖1 / rho e (a_1 i) a * f a_1 ^ 2‖ ≤ 1 / ‖a_1 i - R a‖ * f a_1 ^ 2
     filter_upwards [ne] with x h
     --> x : X;  h : 0 < ‖x i - R a‖  ⊢ ‖1 / rho e (x i) a * f x ^ 2‖ ≤ 1 / ‖x i - R a‖ * f x ^ 2
     unfold rho;rw [norm_of_nonneg (by positivity)];gcongr;/-> ⊢ ‖x i - R a‖ ≤ √(‖x i - R a‖ ^ 2 + e) -/ exact le_sqrt_of_sq_le (by linarith)
   --> ⊢ ∀ᵐ (a_1 : X), Tendsto (fun n => 1 / rho n (a_1 i) a * f a_1 ^ 2) (𝓝[>] 0) (𝓝 (1 / ‖a_1 i - R a‖ * f a_1 ^ 2))
   · filter_upwards [ne] with x h
     --> x : X;  h : 0 < ‖x i - R a‖
     --> ⊢ Tendsto (fun n => 1 / rho n (x i) a * f x ^ 2) (𝓝[>] 0) (𝓝 (1 / ‖x i - R a‖ * f x ^ 2))
     have k:Continuous fun e=>rho e (x i) a:=by unfold rho;/-> ⊢ Continuous fun e => √(‖x i - R a‖ ^ 2 + e) -/ fun_prop
     exact ((tendsto_const_nhds.div (k.tendsto' 0 _ (by simp [rho])) h.ne').mul_const _).mono_left nhdsWithin_le_nhds
  have t:=t.const_sub (∫x:X,1/‖x i-R a‖*f x^2)
  --> t : Tendsto (fun x => … - ∫ (x_1 : X), 1 / rho x (x_1 i) a * f x_1 ^ 2) (𝓝[>] 0) (𝓝 ((∫ (x : X), 1 / ‖x i - R a‖ * f x ^ 2) - ∫ (x : X), 1 / ‖x i - R a‖ * f x ^ 2))
  rw [_root_.sub_self] at t;/-> t : Tendsto … (𝓝[>] 0) (𝓝 0) -/ exact t
 have t:=(tendsto_finset_sum Finset.univ fun i _=>tendsto_finset_sum Finset.univ fun a _=>(li i a).const_mul (ZZ a)).const_add (particles.energy f)
 --> t : Tendsto (fun x => particles.energy f + ∑ c, ∑ c_1, ZZ ↑c_1 * er x c c_1) (𝓝[>] 0) (𝓝 (particles.energy f + ∑ c, ∑ c, ZZ ↑c * 0))
 simp only [mul_zero,Finset.sum_const_zero,add_zero] at t
 --> t : Tendsto (fun x => particles.energy f + ∑ c, ∑ c_1, ZZ ↑c_1 * er x c c_1) (𝓝[>] 0) (𝓝 (particles.energy f))
 refine ge_of_tendsto t ?_
 --> ⊢ ∀ᶠ (c : ℝ) in 𝓝[>] 0, 20 * en - dd / 2 + nr ≤ particles.energy f + ∑ c_1, ∑ c_2, ZZ ↑c_2 * er c c_1 c_2
 filter_upwards [Ioo_mem_nhdsGT (show (0:ℝ)<1e-12 by norm_num)] with e ⟨p,q⟩
 --> e : ℝ;  p : 0 < e;  q : e < 1e-12
 --> ⊢ 20 * en - dd / 2 + nr ≤ particles.energy f + ∑ c, ∑ c_1, ZZ ↑c_1 * er e c c_1
 obtain ⟨g,d,gs,gd,gb⟩:=fld H p
 --> g d : Fin 3 → Space → ℝ;  gs : ∀ (k : Fin 3), ContDiff ℝ (↑⊤) (g k)
 --> gd : ∀ (k : Fin 3) (x : Space), HasDerivAt (fun t => g k (x + t • EuclideanSpace.single k 1)) (d k x) 0
 --> gb : ∀ (x : Space), (∑ a, kk (↑a) (rho e x a)) / ∑ a, P (↑a) (rho e x a) ≤ -∑ k, (d k x + g k x ^ 2) / 2
 have S(i k):Sm fun x=>g k (x i)*(f x*f x):=((gs k).comp (by fun_prop)).mul (s.mul s)
 have D:=HI.su fun i=>HI.su fun k=>(di (S i k) c.mul_left.mul_left (ee i k)).mul (1/2)
 --> D : HI (fun x => ∑ i, ∑ i_1, 1 / 2 * (fderiv ℝ (fun x => g i_1 (x i) * (f x * f x)) x) (ee i i_1)) (∑ i, ∑ i, 1 / 2 * 0)
 have A:=D.add (N.mul (20*en-dd/2+nr))
 --> A : HI (fun x => ∑ i, ∑ i_1, 1 / 2 * (fderiv ℝ (fun x => g i_1 (x i) * (f x * f x)) x) (ee i i_1) + (20 * en - dd / 2 + nr) * f x ^ 2) (∑ i, ∑ i, 1 / 2 * 0 + (20 * en - dd / 2 + nr) * 1)
 have B:=E.add (HI.su fun i=>HI.su fun a=>(HI.sub ⟨ia i a,rfl⟩ ⟨ib p i a,rfl⟩).mul (ZZ a))
 --> B : HI (fun x => T f x + V x * f x ^ 2 + ∑ i, ∑ i_1, ZZ ↑i_1 * (1 / ‖x i - R i_1‖ * f x ^ 2 - 1 / rho e (x i) i_1 * f x ^ 2)) (particles.energy f + ∑ i, ∑ i_1, ZZ ↑i_1 * ((∫ (x : X), 1 / ‖x i - R i_1‖ * f x ^ 2) - ∫ (x : X), 1 / rho e (x i) i_1 * f x ^ 2))
 refine le_trans (by rw [A.2];simp) ((integral_mono_ae A.1 B.1 ?_).trans_eq B.2)
 --> ⊢ (fun x => ∑ i, ∑ i_1, 1 / 2 * (fderiv ℝ (fun x => g i_1 (x i) * (f x * f x)) x) (ee i i_1) + (20 * en - dd / 2 + nr) * f x ^ 2) ≤ᵐ[volume] fun x => T f x + V x * f x ^ 2 + ∑ i, ∑ i_1, ZZ ↑i_1 * (1 / ‖x i - R i_1‖ * f x ^ 2 - 1 / rho e (x i) i_1 * f x ^ 2)
 filter_upwards [dist0] with x ne
 --> x : X;  ne : ∀ (i j : Fin 20), i ≠ j → x i ≠ x j
 --> ⊢ ∑ i, ∑ i_1, 1 / 2 * (fderiv ℝ (fun x => g i_1 (x i) * (f x * f x)) x) (ee i i_1) + (20 * en - dd / 2 + nr) * f x ^ 2 ≤ T f x + V x * f x ^ 2 + ∑ i, ∑ i_1, ZZ ↑i_1 * (1 / ‖x i - R i_1‖ * f x ^ 2 - 1 / rho e (x i) i_1 * f x ^ 2)
 choose l L Q using fun i=>good H p q (x i)
 --> l : Fin 20 → ℕ;  L : ∀ (i : Fin 20), l i < 96
 --> Q : ∀ (i : Fin 20), 0 ≤ ∑ a, kk (↑a) (rho e (x i) a) + (∑ a, P (↑a) (rho e (x i) a)) * (∑ a, UU (↑a) (l i) (rho e (x i) a ^ 2) - ∑ a, ZZ ↑a / rho e (x i) a - se (l i))
 have o:=ons H x ne l L
 --> o : ∑ i, (∑ a, UU (↑a) (l i) (‖x i - R a‖ ^ 2) - se (l i)) + 20 * en - dd / 2 ≤ ∑ i, (∑ j, 1 / ‖x i - x j‖) / 2
 have k(i):∑k,1/2*fderiv ℝ (fun x=>g k (x i)*(f x*f x)) x (ee i k)≤∑k,fderiv ℝ f x (ee i k)^2/2+(∑k,(d k (x i)+g k (x i)^2)/2)*f x^2:=by
  rw [Finset.sum_mul,←Finset.sum_add_distrib];refine Finset.sum_le_sum fun k _=>?_
  --> k : Fin 3;  x✝ : k ∈ Finset.univ
  --> ⊢ … ≤ (fderiv ℝ f x) (ee i k) ^ 2 / 2 + (d k (x i) + g k (x i) ^ 2) / 2 * f x ^ 2
  have a:HasDerivAt (fun t:ℝ=>g k ((x+t•ee i k) i)) (d k (x i)) 0:=by simpa [ee] using gd k (x i)
  have b:=dv (sd s) x (ee i k)
  --> b : HasDerivAt (fun t => f (x + t • ee i k)) ((fderiv ℝ f x) (ee i k)) 0
  rw [(dv (sd (S i k)) x _).unique (a.fun_mul (b.fun_mul b))]
  --> ⊢ 1 / 2 * (d k (x i) * (f (x + 0 • ee i k) * f (x + 0 • ee i k)) + g k ((x + 0 • ee i k) i) * ((fderiv ℝ f x) (ee i k) * f (x + 0 • ee i k) + f (x + 0 • ee i k) * (fderiv ℝ f x) (ee i k))) ≤ …
  simp only [zero_smul,add_zero];/-> ⊢ 1 / 2 * (d k (x i) * (f x * f x) + g k (x i) * ((fderiv ℝ f x) (ee i k) * f x + f x * (fderiv ℝ f x) (ee i k))) ≤ … -/ linarith [sq_nonneg (fderiv ℝ f x (ee i k)-g k (x i)*f x)]
 have m(i):∑k,(d k (x i)+g k (x i)^2)/2≤∑a:Fin 5,UU a (l i) (‖x i-R a‖^2)-∑a:Fin 5,ZZ a/rho e (x i) a-se (l i):=by
  have u:∑a:Fin 5,UU a (l i) (rho e (x i) a^2)≤∑a:Fin 5,UU a (l i) (‖x i-R a‖^2):=Finset.sum_le_sum fun a _=>Finset.sum_le_sum fun j h=>by
   --> a : Fin 5;  x✝ : a ∈ Finset.univ;  j : ℕ;  h : j ∈ Finset.range 10
   --> ⊢ qq (↑a) j * FF (sw (l i) + sk (↑a) j) (rho e (x i) a ^ 2) ≤ qq (↑a) j * FF (sw (l i) + sk (↑a) j) (‖x i - R a‖ ^ 2)
   have q:=H.q a a.2 j (by simpa using h)
   --> q : 0 ≤ qq (↑a) j ∧ 0 < sk (↑a) j
   exact mul_le_mul_of_nonneg_left (Fmono (add_pos (H.s _ (L i)) q.2) (by rw [r2 p];linarith)) q.1
  have F:0<∑a:Fin 5,P a (rho e (x i) a):=Finset.sum_pos (fun a _=>Pp H a _) Finset.univ_nonempty
  have w:=div_nonneg (Q i) F.le
  --> w : 0 ≤ (∑ a, kk (↑a) (rho e (x i) a) + (∑ a, P (↑a) (rho e (x i) a)) * (∑ a, UU (↑a) (l i) (rho e (x i) a ^ 2) - ∑ a, ZZ ↑a / rho e (x i) a - se (l i))) / ∑ a, P (↑a) (rho e (x i) a)
  rw [add_div,mul_div_cancel_left₀ _ F.ne'] at w
  --> w : 0 ≤ (∑ a, kk (↑a) (rho e (x i) a)) / ∑ a, P (↑a) (rho e (x i) a) + …
  linarith [gb (x i)]
 have z:=Finset.sum_le_sum (s:=Finset.univ) fun i _=>(k i).trans (add_le_add le_rfl (mul_le_mul_of_nonneg_right (m i) (sq_nonneg (f x))))
 --> z : ∑ i, ∑ k, 1 / 2 * (fderiv ℝ (fun x => g k (x i) * (f x * f x)) x) (ee i k) ≤ ∑ i, (∑ k, (fderiv ℝ f x) (ee i k) ^ 2 / 2 + (∑ a, UU (↑a) (l i) (‖x i - R a‖ ^ 2) - ∑ a, ZZ ↑a / rho e (x i) a - se (l i)) * f x ^ 2)
 replace o:=mul_le_mul_of_nonneg_right o (sq_nonneg (f x))
 --> o : (… - dd / 2) * f x ^ 2 ≤ (∑ i, (∑ j, 1 / ‖x i - x j‖) / 2) * f x ^ 2
 simp only [T,Vh,mul_sub,←mul_assoc,mul_one_div,Finset.sum_add_distrib,Finset.sum_sub_distrib,←Finset.sum_mul] at z o ⊢
 --> z : ∑ x_1, ∑ x_2, 1 / 2 * (fderiv ℝ (fun x => g x_2 (x x_1) * f x * f x) x) (ee x_1 x_2) ≤ ∑ x_1, ∑ k, (fderiv ℝ f x) (ee x_1 k) ^ 2 / 2 + (∑ x_1, ∑ a, UU (↑a) (l x_1) (‖x x_1 - R a‖ ^ 2) - ∑ x_1, ∑ a, ZZ ↑a / rho e (x x_1) a - ∑ x, se (l x)) * f x ^ 2
 --> o : (∑ x_1, ∑ a, UU (↑a) (l x_1) (‖x x_1 - R a‖ ^ 2) - ∑ x, se (l x) + 20 * en - dd / 2) * f x ^ 2 ≤ …
 --> ⊢ ∑ x_1, ∑ x_2, 1 / 2 * (fderiv ℝ (fun x => g x_2 (x x_1) * f x * f x) x) (ee x_1 x_2) + (20 * en - dd / 2 + nr) * f x ^ 2 ≤ ∑ i, ∑ k, (fderiv ℝ f x) (ee i k) ^ 2 / 2 + (∑ x_1, (∑ j, 1 / ‖x x_1 - x j‖) / 2 - ∑ x_1, ∑ x_2, ZZ ↑x_2 / ‖x x_1 - R x_2‖ + nr) * f x ^ 2 + ((∑ i, ∑ i_1, ZZ ↑i_1 / ‖x i - R i_1‖) * f x ^ 2 - (∑ i, ∑ i_1, ZZ ↑i_1 / rho e (x i) i_1) * f x ^ 2)
 linarith
lemma fin (U:UF) (H:LF) {a b} (A:a≤20*en-dd/2+nr) (B:Numerics.upper<b):Claim a∧¬Claim b:=by
 have L:∀y∈particles.energy '' {f|particles.IsState f},a≤y:=by rintro _ ⟨f,h,rfl⟩;/-> f : (Fin 20 → Space) → ℝ;  h : f ∈ {f | particles.IsState f}  ⊢ a ≤ particles.energy f -/ exact A.trans (low U H f h)
 refine ⟨le_csInf ?_ L,not_le.2 ((up U (b:=quantity) fun f h=>csInf_le ⟨a,L⟩ ⟨f,h,rfl⟩).trans_lt B)⟩
 --> ⊢ (particles.energy '' {ψ | particles.IsState ψ}).Nonempty
 by_contra n
 --> n : ¬(particles.energy '' {ψ | particles.IsState ψ}).Nonempty  ⊢ False
 linarith [up U (b:=Numerics.upper+1) fun f h=>(n ⟨_,f,h,rfl⟩).elim]
theorem main : Facts → Claim (-192.1491) ∧ ¬Claim (-154.8118) := by
 rintro ⟨a,b,c,d,e,f,g,h,i,j,⟨k,l,r⟩,m,_⟩
 --> a : ∀ a < 5, ∀ i < 18, 0 < ow a i ∧ 0 < ou a i;  b : ∀ i < 20, orb i < 5;  c : ∀ a < 5, 0 < nm a
 --> d : ∀ a < 5, ∀ i < 16, 0 ≤ co a i ∧ 0 ≤ ze a i;  e : ∀ a < 5, ∀ i < 10, 0 ≤ qq a i ∧ 0 < sk a i
 --> f : ∀ l < 96, 0 < sw l;  g : ∀ j < 8001, j = 0 ∨ 0 < ed j
 --> h : ∀ a < 5, ∀ m < 2, zp a 0 = 0 ∧ 0 ≤ zp a m ∧ ga a m 8000 + (ZZ a + zp a m) / rad 8000 + PP a 2 (rad 8000) * 100000000000000 ≤ 0
 --> i : ∀ j < 8000, ∀ a < 5, ∀ m < 2, ∀ t < 64, cell a (ZZ a + zp a m) (ga a m j) (cut j t) (cut j (t + 1)) ≤ 0
 --> j : ∀ a < 5, 0 ≤ ga a 0 8000 + zz a 8000 + (∑ b ∈ Finset.range 5, (ul 95 b 8000 - zz b 8000) - se 95)
 --> k : Numerics.upper < -154.8118;  l : -192.1491 ≤ 20 * en - dd / 2 + nr;  r : rad 8000 ≤ 150
 --> m : ∀ i < 1024, ∀ u < 6, ∀ v < 6, ∀ w < 96, tree 21 ((32 * u + i % 32) * 2097152) ((32 * v + i / 32) * 2097152) (w * 2097152) = 0
 --> right✝ : True
 exact fin ⟨fun x i=>(a _ (b x x.2) i i.2).1,fun x i=>(a _ (b x x.2) i i.2).2,fun x=>c _ (b x x.2)⟩ ⟨d,e,f,g,h,i,j,m,r⟩ (by linarith only [l]) (by linarith only [k])
```
